# The minimum energy of H₂O₂ along a stretch: bounds proved in Lean

## Problem

I want rigorous lower and upper bounds on the minimum of E(t) over 1.6 ≤ t ≤ 2.4, in hartree, where E(t) is the ground-state energy of H₂O₂ (SMILES OO, 18 electrons). Here t is one O–H distance, in bohr. The Lean file below lists the nuclei in bohr: those in `moving` are moved by t along the z axis, and the others stay still. The Hamiltonian is the nonrelativistic Coulomb one, with point nuclei clamped at each geometry, and the energy includes their repulsion.

## Result

The exact value is between -160.7638 and -151.252569. The bounds differ by 5.9% of the size of the lower one.

## The claim in Lean 4

```lean
import Mathlib

open MeasureTheory

abbrev Space := EuclideanSpace ℝ (Fin 3)

/-- `N` quantum particles: their masses, their potential energy, and a condition on their wave function. -/
structure Particles (N : ℕ) where
  mass : Fin N → ℝ
  potential : (Fin N → Space) → ℝ
  Allowed : ((Fin N → Space) → ℝ) → Prop

def Particles.IsState {N : ℕ} (S : Particles N) (ψ : (Fin N → Space) → ℝ) : Prop :=
  ContDiff ℝ (⊤ : ℕ∞) ψ ∧ HasCompactSupport ψ ∧ S.Allowed ψ ∧ ∫ x, ψ x ^ 2 = 1

noncomputable def kinetic {N : ℕ} (mass : Fin N → ℝ) (ψ : (Fin N → Space) → ℝ)
    (x : Fin N → Space) : ℝ :=
  ∑ i, ∑ k, fderiv ℝ ψ x (Pi.single i (EuclideanSpace.single k 1)) ^ 2 / (2 * mass i)

noncomputable def Particles.energy {N : ℕ} (S : Particles N) (ψ : (Fin N → Space) → ℝ) : ℝ :=
  ∫ x, (kinetic S.mass ψ x + S.potential x * ψ x ^ 2)

noncomputable def Particles.groundEnergy {N : ℕ} (S : Particles N) : ℝ :=
  sInf (S.energy '' {ψ | S.IsState ψ})

/-- The Pauli principle for electrons, of which the first `up` have spin up and the rest spin down. -/
def Pauli {N : ℕ} (up : ℕ) (ψ : (Fin N → Space) → ℝ) : Prop :=
  ∀ i j : Fin N, i ≠ j → (i.val < up ↔ j.val < up) → ∀ x, ψ (x ∘ Equiv.swap i j) = -ψ x

/-- The Coulomb energy of electrons at `x`, among nuclei given as (charge, position). -/
noncomputable def coulomb {N : ℕ} (nuclei : List (ℝ × Space)) (x : Fin N → Space) : ℝ :=
  ∑ i, ((∑ j ∈ Finset.Iio i, 1 / ‖x i - x j‖) - (nuclei.map fun n => n.1 / ‖x i - n.2‖).sum)

/-- The Coulomb repulsion of the nuclei, with each pair counted once. -/
noncomputable def nuclearRepulsion : List (ℝ × Space) → ℝ
  | [] => 0
  | n :: rest => (rest.map fun m => n.1 * m.1 / ‖n.2 - m.2‖).sum + nuclearRepulsion rest

/-- `N` electrons, `up` of them with spin up, among fixed nuclei. -/
noncomputable def molecule (N up : ℕ) (nuclei : List (ℝ × Space)) : Particles N where
  mass _ := 1
  potential x := coulomb nuclei x + nuclearRepulsion nuclei
  Allowed := Pauli up

/-- The same particles, with a further condition on their wave function. -/
def Particles.restrict {N : ℕ} (S : Particles N) (P : ((Fin N → Space) → ℝ) → Prop) : Particles N :=
  { S with Allowed := fun ψ => S.Allowed ψ ∧ P ψ }

/-- The same particles, with `V` added to their potential energy. -/
def Particles.perturb {N : ℕ} (S : Particles N) (V : (Fin N → Space) → ℝ) : Particles N :=
  { S with potential := fun x => S.potential x + V x }

/-- The energy levels, by the min-max principle. They are counted from 0, with multiplicity. -/
noncomputable def Particles.level {N : ℕ} (S : Particles N) (k : ℕ) : ℝ :=
  sInf {E | ∃ ψ : Fin (k + 1) → (Fin N → Space) → ℝ, ∀ c : Fin (k + 1) → ℝ, ∑ a, c a ^ 2 = 1 →
    S.IsState (∑ a, c a • ψ a) ∧ S.energy (∑ a, c a • ψ a) ≤ E}

noncomputable def mean {N : ℕ} (f ψ : (Fin N → Space) → ℝ) : ℝ :=
  ∫ x, f x * ψ x ^ 2

/-- The value of `A` in the ground state, or its least value if there are several: the lower limit of
`A ψ` as the energy of `ψ` tends to the lowest. -/
noncomputable def Particles.groundValue {N : ℕ} (S : Particles N) (A : ((Fin N → Space) → ℝ) → ℝ) : ℝ :=
  sSup {a | ∃ ε > 0, ∀ ψ, S.IsState ψ → S.energy ψ ≤ S.groundEnergy + ε → a ≤ A ψ}

/-- The nuclei, moved by `t` along the z axis. -/
noncomputable def shifted (t : ℝ) (nuclei : List (ℝ × Space)) : List (ℝ × Space) :=
  nuclei.map fun n => (n.1, n.2 + !₂[0, 0, t])

noncomputable def still : List (ℝ × Space) :=
  [(8, !₂[2.702, 0, -0.477]), (8, !₂[0, 0, 0]), (1, !₂[2.894, -1.653, -1.207])]

noncomputable def moving : List (ℝ × Space) :=
  [(1, !₂[0, 0, 0])]

noncomputable def curve (t : ℝ) : ℝ :=
  (molecule 18 9 (still ++ shifted t moving)).groundEnergy

noncomputable def quantity : ℝ :=
  sInf (curve '' Set.Icc 1.6 2.4)

def Claim (bound : ℝ) : Prop :=
  bound ≤ quantity
```

## Numerical facts

These assertions were checked in ball arithmetic. The proof assumes them, as the proposition `Facts` about exact real numbers, with their definitions in the namespace `Numerics`. A body of `...` stands for an array in the certificate.

```python
bits = 88
def nb() -> Nat: ...
def np() -> Nat: ...
def nh() -> Nat: ...
def nu(i: Nat) -> Nat: ...
def un(i: Nat, j: Nat) -> Nat: ...
def ci(i: Nat, j: Nat) -> Nat: ...
def bn(i: Nat) -> Nat: ...
def ng() -> Nat: ...
def nf() -> Nat: ...
def nm() -> Nat: ...
def grid(i: Nat) -> Real: ...
def gc(i: Nat, j: Nat) -> Real: ...
def ge(i: Nat, j: Nat) -> Real: ...
def lc(i: Nat, j: Nat, k: Nat) -> Real: ...
def le(i: Nat, j: Nat) -> Real: ...
def tc(i: Nat, j: Nat) -> Real: ...
def te(i: Nat, j: Nat) -> Real: ...
def sc(i: Nat, j: Nat, k: Nat) -> Real: ...
def se(i: Nat, j: Nat) -> Real: ...
def lev(i: Nat, j: Nat) -> Real: ...
def cg(i: Nat) -> Real: ...
def ca(i: Nat) -> Real: ...
def vf(i: Nat) -> Real: ...
def va(i: Nat) -> Real: ...
def vs(i: Nat) -> Real: ...
def vb(i: Nat) -> Real: ...
def Lam() -> Real: ...
def mm() -> Real: ...
def fc(i: Nat) -> Real: ...
def fe(i: Nat) -> Real: ...
def Cf() -> Real: ...
def Cd() -> Real: ...
def Cp() -> Real: ...
def mc(i: Nat) -> Real: ...
def me(i: Nat) -> Real: ...
def Cm() -> Real: ...
def eT() -> Real: ...
def r0() -> Real: ...
def eH(i: Nat) -> Real: ...
def Cu(i: Nat) -> Real: ...
def uc(i: Nat, j: Nat) -> Real: ...
def ua(i: Nat, j: Nat) -> Real: ...
def be(i: Nat) -> Real: ...
def bo(i: Nat, j: Nat) -> Real: ...
def pw(i: Nat) -> Real: ...
def om() -> Real: ...
def tau(i: Nat) -> Real: ...
def kap() -> Real: ...
def sp() -> Real: ...
def ax() -> Real: ...
def Yi(i: Nat, j: Nat) -> Real: ...
def vd(i: Nat, j: Nat, k: Nat) -> Real: ...
def ha(i: Nat) -> Real: ...
def hp(i: Nat, j: Nat) -> Real: ...
def hc(i: Nat, j: Nat) -> Real: ...

def vol(a: Real) -> Real:
    return pi/a*sqrt(pi/a)
def hm(a: Real, b: Real) -> Real:
    return a*b/(a+b)
def d2(x: Real, y: Real, z: Real, u: Real, v: Real, w: Real) -> Real:
    a = x-u
    b = y-v
    c = z-w
    return a*a+b*b+c*c
def mid(a: Real, x: Real, b: Real, y: Real) -> Real:
    return (a*x+b*y)/(a+b)
def cou(p: Real, d: Real) -> Real:
    r = sqrt(d)
    return 2*sqrt(p/pi)*boys(0,p*d) if d<0.0000000000000001234567 else erf(sqrt(p)*r)/r
def ov(a: Real, b: Real, d: Real) -> Real:
    return exp(-(hm(a,b)*d))*vol(a+b)
def kn(a: Real, b: Real, d: Real) -> Real:
    return hm(a,b)*(6-4*hm(a,b)*d)*ov(a,b,d)
def nx(A: Nat) -> Real:
    return 2.702 if A==0 else 2.894 if A==2 else 0
def ny(A: Nat) -> Real:
    return -1.653 if A==2 else 0
def nz(t: Real, A: Nat) -> Real:
    return -0.477 if A==0 else 0 if A==1 else -1.207 if A==2 else t
def ZZ(A: Nat) -> Real:
    return 8 if A<2 else 1
def nd(t: Real, A: Nat, B: Nat) -> Real:
    return d2(nx(A),ny(A),nz(t,A),nx(B),ny(B),nz(t,B))
DL = 0.8/11
def tk(k: Nat) -> Real:
    return 1.6+k*DL
def rlin(Z: Real, e: Real, s: Real, h: Real, u: Real, v: Real) -> Real:
    r = sqrt(s+h)
    return u+max(0,v)+min(Z,0)/r if s<=0 else u+Z/sqrt(s)-e/(s+h)+max(0,v-Z*h/(2*sqrt(s)**3))+max(Z,0)*(3/8*h**2/sqrt(s)**5)
assert grid(0)==0 and 0<grid(ng()) and all(grid(i)<grid(i+1) for i in range(ng()))
assert 0<Lam()-mm() and 0<=Lam() and 0<=Cd() and 0<=eT() and 0<=r0() and 0<kap() and 0<sp() and 0<ax() and np()<=nb()
assert all(0<ge(j,p) for j in range(15) for p in range(5))
assert all(0<le(j,p) for j in range(12) for p in range(4))
assert all(0<te(j,p) for j in range(3) for p in range(17))
assert all(0<se(j,p) for j in range(3) for p in range(5))
assert all(0<ca(p) for p in range(6))
assert all(0<=vf(j) and 0<va(j) and 0<=vs(j) and vs(j)<=1 and 0<=vb(j) for j in range(7))
assert all(0<fe(i) for i in range(nf()))
assert all(0<me(i) and 0<=mc(i) for i in range(nm()))
assert all(0<=eH(A) and 0<tau(A) for A in range(4))
assert all(0<ua(b+1,l) and un(b+1,l)<b+3 for b in range(2) for l in range(nu(b+1)))
assert nu(0)==1 and uc(0,0)==1 and ua(0,0)==0
assert all(0<be(i) and 0<=pw(i) for i in range(nb()))
assert all(ci(A,p)<nb() and be(ci(A,p))==ca(p) and bn(ci(A,p))==A and bo(ci(A,p),0)==0 and bo(ci(A,p),1)==0 and bo(ci(A,p),2)==0 for A in range(2) for p in range(6))
assert all(lev(j,m)+lev(j,47-m)<=1 for j in range(3) for m in range(48))
assert all(0<te(j,p+1)-te(j,0) for j in range(3) for p in range(16))
assert all(0<ge(12+j,p+1)-ge(12+j,0) for j in range(3) for p in range(4))
def ld(l: Nat) -> Real:
    return vf(l//3)/2*(1 if l%3==0 else vs(l//3) if l%3==1 else -vs(l//3))
def lx(l: Nat) -> Real:
    return vb(l//3) if l%3==1 else 0
def ly(l: Nat) -> Real:
    return vb(l//3) if l%3==2 else 0
def kf(j: Nat) -> Real:
    return vf(j)/2*(1+vs(j))
def uf(b: Nat, A: Nat, l: Nat) -> Real:
    return uc(b,l) if un(b,l)==A else 0
def ZS(A: Nat) -> Real:
    return ZZ(A) if A<3 else 0
def ZM(A: Nat) -> Real:
    return 0 if A<3 else 1
cn = 1/sqrt(sum(sum((cg(i0)*cg(i1))*vol((ca(i0)+ca(i1))) for i1 in range(6)) for i0 in range(6)))
assert 0<sum(sum((cg(i2)*cg(i3))*vol((ca(i2)+ca(i3))) for i3 in range(6)) for i2 in range(6))
@table(7,7)
def kbc(l: Nat, m: Nat) -> Real:
    return kf(l)*kf(m)*sum(sum(abs((((cn)*cg(i4))*((cn)*cg(i5))))*vol((ca(i4)+ca(i5))+(va(l)+va(m))) for i5 in range(6)) for i4 in range(6))
def ek(c: Real, a: Real, s: Real, h: Real, k: Nat) -> Real:
    return 0 if c==0 else c*exp(-(a*s))*(-(a*h))**k
def erem(c: Real, a: Real, s: Real, h: Real, k: Nat) -> Real:
    return 0 if c==0 else abs(c)*(a*h)**k*exp(a*h-a*s)
def rc7(j: Nat, s: Real, h: Real) -> Real:
    def p(k: Nat) -> Real:
        return sum(ek((-tc(j,i8+1)),(te(j,i8+1)-te(j,0)),s,h,k) for i8 in range(16))/factorial(k)
    return rlin(real(0),real(0),s,h,p(0),p(1))+sum(abs(p(k+2)) for k in range(12))+sum(erem((-tc(j,i9+1)),(te(j,i9+1)-te(j,0)),s,h,12+2) for i9 in range(16))
assert all((0<real(0) or real(0)*sqrt(grid(1))<=real(0)) and sum(max((-tc(j,i10+1)),0)*exp(-((te(j,i10+1)-te(j,0))*(real(0)+grid(ng())))) for i10 in range(16))+max(real(0),0)/sqrt(real(0)+grid(ng()))<=tc(j,0) and all(rc7(j,real(0)+grid(i),grid(i+1)-grid(i))<=tc(j,0) for i in range(ng())) for j in range(3))
def rc12(j: Nat, s: Real, h: Real) -> Real:
    def p(k: Nat) -> Real:
        return sum(ek((-gc(12+j,i13+1)),(ge(12+j,i13+1)-ge(12+j,0)),s,h,k) for i13 in range(4))/factorial(k)
    return rlin(real(0),real(0),s,h,p(0),p(1))+sum(abs(p(k+2)) for k in range(4))+sum(erem((-gc(12+j,i14+1)),(ge(12+j,i14+1)-ge(12+j,0)),s,h,4+2) for i14 in range(4))
assert all((0<real(0) or real(0)*sqrt(grid(1))<=real(0)) and sum(max((-gc(12+j,i15+1)),0)*exp(-((ge(12+j,i15+1)-ge(12+j,0))*(real(0)+grid(ng())))) for i15 in range(4))+max(real(0),0)/sqrt(real(0)+grid(ng()))<=gc(12+j,0) and all(rc12(j,real(0)+grid(i),grid(i+1)-grid(i))<=gc(12+j,0) for i in range(ng())) for j in range(3))
def rc17(j: Nat, m: Nat, s: Real, h: Real) -> Real:
    def p(k: Nat) -> Real:
        return sum(ek(tc(j,i18),te(j,i18),s,h,k) for i18 in range(17))/factorial(k)
    return rlin(real(0),real(0),s,h,p(0),p(1))+sum(abs(p(k+2)) for k in range(10))+sum(erem(tc(j,i19),te(j,i19),s,h,10+2) for i19 in range(17))
assert all((0<(m*0.05716)**2 or real(0)*sqrt(grid(1))<=real(0)) and sum(max(tc(j,i20),0)*exp(-(te(j,i20)*((m*0.05716)**2+grid(ng())))) for i20 in range(17))+max(real(0),0)/sqrt((m*0.05716)**2+grid(ng()))<=lev(j,m) and all(rc17(j,m,(m*0.05716)**2+grid(i),grid(i+1)-grid(i))<=lev(j,m) for i in range(ng())) for j in range(3) for m in range(48))
def rc22(s: Real, h: Real) -> Real:
    def p(k: Nat) -> Real:
        return sum(ek(fc(i23),fe(i23),s,h,k) for i23 in range(nf()))/factorial(k)
    return rlin(real(0),real(0),s,h,p(0),p(1))+sum(abs(p(k+2)) for k in range(4))+sum(erem(fc(i24),fe(i24),s,h,4+2) for i24 in range(nf()))
assert (0<1.3**2 or real(0)*sqrt(grid(1))<=real(0)) and sum(max(fc(i25),0)*exp(-(fe(i25)*(1.3**2+grid(ng())))) for i25 in range(nf()))+max(real(0),0)/sqrt(1.3**2+grid(ng()))<=Cf()+Cd() and all(rc22(1.3**2+grid(i),grid(i+1)-grid(i))<=Cf()+Cd() for i in range(ng()))
def rc30(s: Real, h: Real) -> Real:
    def p(k: Nat) -> Real:
        return (sum(sum(sum(ek((gc(i31,i32)*gc(i31,i33)*vol(ge(i31,i32)+ge(i31,i33))),hm(ge(i31,i32),ge(i31,i33)),s,h,k) for i33 in range(5)) for i32 in range(5)) for i31 in range(15))+sum(ek(vf(i34),va(i34),s,h,k) for i34 in range(7)))/factorial(k)
    return rlin(-1,real(0),s,h,p(0),p(1))+sum(abs(p(k+2)) for k in range(6))+(sum(sum(sum(erem((gc(i35,i36)*gc(i35,i37)*vol(ge(i35,i36)+ge(i35,i37))),hm(ge(i35,i36),ge(i35,i37)),s,h,6+2) for i37 in range(5)) for i36 in range(5)) for i35 in range(15))+sum(erem(vf(i38),va(i38),s,h,6+2) for i38 in range(7)))
assert (0<real(0) or -1*sqrt(grid(1))<=real(0)) and (sum(sum(sum(max((gc(i39,i40)*gc(i39,i41)*vol(ge(i39,i40)+ge(i39,i41))),0)*exp(-(hm(ge(i39,i40),ge(i39,i41))*(real(0)+grid(ng())))) for i41 in range(5)) for i40 in range(5)) for i39 in range(15))+sum(max(vf(i42),0)*exp(-(va(i42)*(real(0)+grid(ng())))) for i42 in range(7)))+max(-1,0)/sqrt(real(0)+grid(ng()))<=Cp() and all(rc30(real(0)+grid(i),grid(i+1)-grid(i))<=Cp() for i in range(ng()))
def rc48(s: Real, h: Real) -> Real:
    def p(k: Nat) -> Real:
        return (sum(sum(sum(ek((gc(i49,i50)*gc(i49,i51)*vol(ge(i49,i50)+ge(i49,i51))),hm(ge(i49,i50),ge(i49,i51)),s,h,k) for i51 in range(5)) for i50 in range(5)) for i49 in range(15))+sum(sum(ek(((2/(Lam()-mm()))*kbc(i52,i53)),hm(va(i52),va(i53)),s,h,k) for i53 in range(7)) for i52 in range(7)))/factorial(k)
    return rlin(-1,real(0),s,h,p(0),p(1))+sum(abs(p(k+2)) for k in range(6))+(sum(sum(sum(erem((gc(i54,i55)*gc(i54,i56)*vol(ge(i54,i55)+ge(i54,i56))),hm(ge(i54,i55),ge(i54,i56)),s,h,6+2) for i56 in range(5)) for i55 in range(5)) for i54 in range(15))+sum(sum(erem(((2/(Lam()-mm()))*kbc(i57,i58)),hm(va(i57),va(i58)),s,h,6+2) for i58 in range(7)) for i57 in range(7)))
assert (0<real(0) or -1*sqrt(grid(1))<=real(0)) and (sum(sum(sum(max((gc(i59,i60)*gc(i59,i61)*vol(ge(i59,i60)+ge(i59,i61))),0)*exp(-(hm(ge(i59,i60),ge(i59,i61))*(real(0)+grid(ng())))) for i61 in range(5)) for i60 in range(5)) for i59 in range(15))+sum(sum(max(((2/(Lam()-mm()))*kbc(i62,i63)),0)*exp(-(hm(va(i62),va(i63))*(real(0)+grid(ng())))) for i63 in range(7)) for i62 in range(7)))+max(-1,0)/sqrt(real(0)+grid(ng()))<=Cp() and all(rc48(real(0)+grid(i),grid(i+1)-grid(i))<=Cp() for i in range(ng()))
def rc65(s: Real, h: Real) -> Real:
    def p(k: Nat) -> Real:
        return sum(ek(((-1)*mc(i66)),me(i66),s,h,k) for i66 in range(nm()))/factorial(k)
    return rlin(real(1),eT(),s,h,p(0),p(1))+sum(abs(p(k+2)) for k in range(2))+sum(erem(((-1)*mc(i67)),me(i67),s,h,2+2) for i67 in range(nm()))
assert (0<real(0) or real(1)*sqrt(grid(1))<=eT()) and sum(max(((-1)*mc(i68)),0)*exp(-(me(i68)*(real(0)+grid(ng())))) for i68 in range(nm()))+max(real(1),0)/sqrt(real(0)+grid(ng()))<=Cm() and all(rc65(real(0)+grid(i),grid(i+1)-grid(i))<=Cm() for i in range(ng()))
def rc70(s: Real, h: Real) -> Real:
    def p(k: Nat) -> Real:
        return sum(ek(((-1)*mc(i71)),me(i71),s,h,k) for i71 in range(nm()))/factorial(k)
    return rlin(real(1),real(0),s,h,p(0),p(1))+sum(abs(p(k+2)) for k in range(2))+sum(erem(((-1)*mc(i72)),me(i72),s,h,2+2) for i72 in range(nm()))
assert (0<r0()**2 or real(1)*sqrt(grid(1))<=real(0)) and sum(max(((-1)*mc(i73)),0)*exp(-(me(i73)*(r0()**2+grid(ng())))) for i73 in range(nm()))+max(real(1),0)/sqrt(r0()**2+grid(ng()))<=Cm() and all(rc70(r0()**2+grid(i),grid(i+1)-grid(i))<=Cm() for i in range(ng()))
@table(3,17,2,5,5)
def mt0c(i79: Nat, i80: Nat, A: Nat, i81: Nat, i82: Nat) -> Real:
    return ((tc(i79,i80)*sc(i79,A,i81))*gc(12+i79,i82)*vol((te(i79,i80)+se(i79,i81))+ge(12+i79,i82)))
@table(3,17,2,5,5)
def mt0a(i79: Nat, i80: Nat, A: Nat, i81: Nat, i82: Nat) -> Real:
    return hm((te(i79,i80)+se(i79,i81)),ge(12+i79,i82))
@table(3,17,5,5)
def mt1c(i79: Nat, i83: Nat, i84: Nat, i85: Nat) -> Real:
    return ((-1/2)*(tc(i79,i83)*(gc(12+i79,i84)*gc(12+i79,i85))*vol(te(i79,i83)+(ge(12+i79,i84)+ge(12+i79,i85)))))
@table(3,17,5,5)
def mt1a(i79: Nat, i83: Nat, i84: Nat, i85: Nat) -> Real:
    return hm(te(i79,i83),(ge(12+i79,i84)+ge(12+i79,i85)))
def rc89(A: Nat, s: Real, h: Real) -> Real:
    def p(k: Nat) -> Real:
        return (sum(ek(((ZM(A))*(mc(i90)*exp(me(i90)*DL**2/4))),me(i90),s,h,k) for i90 in range(nm()))+((sum(sum(sum(ek(((-1)*(lc(i91,A,i92)*gc(i91,i93)*vol(le(i91,i92)+ge(i91,i93)))),hm(le(i91,i92),ge(i91,i93)),s,h,k) for i93 in range(5)) for i92 in range(4)) for i91 in range(12))+sum((sum((sum(sum(sum(ek(((-1)*mt0c(i95,i96,A,i97,i98)),mt0a(i95,i96,A,i97,i98),s,h,k) for i98 in range(5)) for i97 in range(5)) for i96 in range(17))+sum(sum(sum(ek(((-1)*mt1c(i95,i99,i100,i101)),mt1a(i95,i99,i100,i101),s,h,k) for i101 in range(5)) for i100 in range(5)) for i99 in range(17))) for i95 in range(3))+sum(ek(((-1)*fc(i102)),fe(i102),s,h,k) for i102 in range(nf()))) for i94 in range((1 if A<2 else 0))))+sum(sum(ek(((-1)*uf(i103+1,A,i104)),ua(i103+1,i104),s,h,k) for i104 in range(nu(i103+1))) for i103 in range(2))))/factorial(k)
    return rlin(ZS(A),eH(A),s,h,p(0),p(1))+sum(abs(p(k+2)) for k in range(10))+(sum(erem(((ZM(A))*(mc(i105)*exp(me(i105)*DL**2/4))),me(i105),s,h,10+2) for i105 in range(nm()))+((sum(sum(sum(erem(((-1)*(lc(i106,A,i107)*gc(i106,i108)*vol(le(i106,i107)+ge(i106,i108)))),hm(le(i106,i107),ge(i106,i108)),s,h,10+2) for i108 in range(5)) for i107 in range(4)) for i106 in range(12))+sum((sum((sum(sum(sum(erem(((-1)*mt0c(i110,i111,A,i112,i113)),mt0a(i110,i111,A,i112,i113),s,h,10+2) for i113 in range(5)) for i112 in range(5)) for i111 in range(17))+sum(sum(sum(erem(((-1)*mt1c(i110,i114,i115,i116)),mt1a(i110,i114,i115,i116),s,h,10+2) for i116 in range(5)) for i115 in range(5)) for i114 in range(17))) for i110 in range(3))+sum(erem(((-1)*fc(i117)),fe(i117),s,h,10+2) for i117 in range(nf()))) for i109 in range((1 if A<2 else 0))))+sum(sum(erem(((-1)*uf(i118+1,A,i119)),ua(i118+1,i119),s,h,10+2) for i119 in range(nu(i118+1))) for i118 in range(2))))
assert all((0<real(0) or ZS(A)*sqrt(grid(1))<=eH(A)) and (sum(max(((ZM(A))*(mc(i120)*exp(me(i120)*DL**2/4))),0)*exp(-(me(i120)*(real(0)+grid(ng())))) for i120 in range(nm()))+((sum(sum(sum(max(((-1)*(lc(i121,A,i122)*gc(i121,i123)*vol(le(i121,i122)+ge(i121,i123)))),0)*exp(-(hm(le(i121,i122),ge(i121,i123))*(real(0)+grid(ng())))) for i123 in range(5)) for i122 in range(4)) for i121 in range(12))+sum((sum((sum(sum(sum(max(((-1)*mt0c(i125,i126,A,i127,i128)),0)*exp(-(mt0a(i125,i126,A,i127,i128)*(real(0)+grid(ng())))) for i128 in range(5)) for i127 in range(5)) for i126 in range(17))+sum(sum(sum(max(((-1)*mt1c(i125,i129,i130,i131)),0)*exp(-(mt1a(i125,i129,i130,i131)*(real(0)+grid(ng())))) for i131 in range(5)) for i130 in range(5)) for i129 in range(17))) for i125 in range(3))+sum(max(((-1)*fc(i132)),0)*exp(-(fe(i132)*(real(0)+grid(ng())))) for i132 in range(nf()))) for i124 in range((1 if A<2 else 0))))+sum(sum(max(((-1)*uf(i133+1,A,i134)),0)*exp(-(ua(i133+1,i134)*(real(0)+grid(ng())))) for i134 in range(nu(i133+1))) for i133 in range(2))))+max(ZS(A),0)/sqrt(real(0)+grid(ng()))<=Cu(A) and all(rc89(A,real(0)+grid(i),grid(i+1)-grid(i))<=Cu(A) for i in range(ng())) for A in range(4))
@table(6,6,21,21)
def mt2c(i141: Nat, i142: Nat, i139: Nat, i140: Nat) -> Real:
    return ((((cn)*cg(i141))*((cn)*cg(i142)))*(ld(i139)*ld(i140))*vol((ca(i141)+ca(i142))+(lx(i139)+lx(i140))+(va(i139//3)+va(i140//3))))
@table(6,6,21,21)
def mt2a(i141: Nat, i142: Nat, i139: Nat, i140: Nat) -> Real:
    return (hm((ca(i141)+ca(i142))+(lx(i139)+lx(i140)),(va(i139//3)+va(i140//3)))+(ly(i139)+ly(i140)))
def rc143(s: Real, h: Real) -> Real:
    def p(k: Nat) -> Real:
        return (sum(ek(fc(i144),fe(i144),s,h,k) for i144 in range(nf()))+(sum(sum(sum(ek(((-(1+2*mm()/(Lam()-mm())))*((((cn)*cg(i146))*((cn)*cg(i147)))*ld(i145)*vol((ca(i146)+ca(i147))+lx(i145)+va(i145//3)))),(hm((ca(i146)+ca(i147))+lx(i145),va(i145//3))+ly(i145)),s,h,k) for i147 in range(6)) for i146 in range(6)) for i145 in range(21))+sum(sum(sum(sum(ek(((1/(Lam()-mm()))*mt2c(i150,i151,i148,i149)),mt2a(i150,i151,i148,i149),s,h,k) for i151 in range(6)) for i150 in range(6)) for i149 in range(21)) for i148 in range(21))))/factorial(k)
    return rlin(real(0),real(0),s,h,p(0),p(1))+sum(abs(p(k+2)) for k in range(0))+(sum(erem(fc(i152),fe(i152),s,h,0+2) for i152 in range(nf()))+(sum(sum(sum(erem(((-(1+2*mm()/(Lam()-mm())))*((((cn)*cg(i154))*((cn)*cg(i155)))*ld(i153)*vol((ca(i154)+ca(i155))+lx(i153)+va(i153//3)))),(hm((ca(i154)+ca(i155))+lx(i153),va(i153//3))+ly(i153)),s,h,0+2) for i155 in range(6)) for i154 in range(6)) for i153 in range(21))+sum(sum(sum(sum(erem(((1/(Lam()-mm()))*mt2c(i158,i159,i156,i157)),mt2a(i158,i159,i156,i157),s,h,0+2) for i159 in range(6)) for i158 in range(6)) for i157 in range(21)) for i156 in range(21))))
assert (0<real(0) or real(0)*sqrt(grid(1))<=real(0)) and (sum(max(fc(i160),0)*exp(-(fe(i160)*(real(0)+grid(ng())))) for i160 in range(nf()))+(sum(sum(sum(max(((-(1+2*mm()/(Lam()-mm())))*((((cn)*cg(i162))*((cn)*cg(i163)))*ld(i161)*vol((ca(i162)+ca(i163))+lx(i161)+va(i161//3)))),0)*exp(-((hm((ca(i162)+ca(i163))+lx(i161),va(i161//3))+ly(i161))*(real(0)+grid(ng())))) for i163 in range(6)) for i162 in range(6)) for i161 in range(21))+sum(sum(sum(sum(max(((1/(Lam()-mm()))*mt2c(i166,i167,i164,i165)),0)*exp(-(mt2a(i166,i167,i164,i165)*(real(0)+grid(ng())))) for i167 in range(6)) for i166 in range(6)) for i165 in range(21)) for i164 in range(21))))+max(real(0),0)/sqrt(real(0)+grid(ng()))<=Cf() and all(rc143(real(0)+grid(i),grid(i+1)-grid(i))<=Cf() for i in range(ng()))
def cL(t: Real, j: Nat) -> Real:
    return sum(sum(sum((lc(j,A,i168)*lc(j,B,i169)*vol(le(j,i168)+le(j,i169)))*exp(-(hm(le(j,i168),le(j,i169))*nd(t,B,A))) for i169 in range(4)) for i168 in range(4)) for A in range(4) for B in range(4))/2+9*sum(sum((gc(j,i170)*gc(j,i171)*vol(ge(j,i170)+ge(j,i171)))*exp(-(hm(ge(j,i170),ge(j,i171))*0)) for i171 in range(5)) for i170 in range(5))
def cT(j: Nat, A: Nat) -> Real:
    return sum(sum(sum(((tc(j,i172)*sc(j,A,i173))*sc(j,A,i174))*vol(((te(j,i172)+se(j,i173))+se(j,i174))) for i174 in range(5)) for i173 in range(5)) for i172 in range(17))/2
#ONE
@table(nb())
def px(i: Nat) -> Real:
    return nx(bn(i))+bo(i,0)
def ux(g: Nat, l: Nat) -> Real:
    return nx(un(min(g,2),l))
@table(nb())
def py(i: Nat) -> Real:
    return ny(bn(i))+bo(i,1)
def uy(g: Nat, l: Nat) -> Real:
    return ny(un(min(g,2),l))
@table(nb())
def pz(i: Nat) -> Real:
    return nz(0,bn(i))+bo(i,2)
def uz(g: Nat, l: Nat) -> Real:
    return nz(tk(g-2),un(min(g,2),l))
def gn(g: Nat) -> Nat:
    return nu(min(g,2))
def gco(g: Nat, l: Nat) -> Real:
    return uc(min(g,2),l)
def gex(g: Nat, l: Nat) -> Real:
    return ua(min(g,2),l)
al = 1/2-4*sum(eH(A) for A in range(4))
no = np()+gn(1)+nu(2)
@table(13,no)
def oc(k: Nat, l: Nat) -> Real:
    return (-(2*be(l)*pw(l)) if l<np() else gco(1,l-np()) if l<np()+gn(1) else gco(min(k,11)+2,l-(np()+gn(1)))) if k<12 else (pw(l) if l<np() else 0)
@table(13,no)
def oa(k: Nat, l: Nat) -> Real:
    return be(l) if l<np() else gex(1,l-np()) if l<np()+gn(1) else gex(min(k,11)+2,l-(np()+gn(1)))
@table(13,no)
def ox(k: Nat, l: Nat) -> Real:
    return px(l) if l<np() else ux(1,l-np()) if l<np()+gn(1) else ux(min(k,11)+2,l-(np()+gn(1)))
@table(13,no)
def oy(k: Nat, l: Nat) -> Real:
    return py(l) if l<np() else uy(1,l-np()) if l<np()+gn(1) else uy(min(k,11)+2,l-(np()+gn(1)))
@table(13,no)
def oz(k: Nat, l: Nat) -> Real:
    return pz(l) if l<np() else uz(1,l-np()) if l<np()+gn(1) else uz(min(k,11)+2,l-(np()+gn(1)))
def cell(k: Nat, x: Real, y: Real, z: Real, h: Real) -> Real:
    @table(no)
    def g(l: Nat) -> Real:
        return oc(k,l)*exp(-(oa(k,l)*d2(x,y,z,ox(k,l),oy(k,l),oz(k,l))))
    def r(l: Nat) -> Real:
        m = 2*oa(k,l)*h*(abs(x-ox(k,l))+abs(y-oy(k,l))+abs(z-oz(k,l)))
        return g(l)*(exp(m)-m) if 0<oc(k,l) else g(l)*(1-3*oa(k,l)*h**2)
    return sum(r(l) for l in range(no))+2*h*(abs(sum(g(l)*oa(k,l)*(x-ox(k,l)) for l in range(no)))+abs(sum(g(l)*oa(k,l)*(y-oy(k,l)) for l in range(no)))+abs(sum(g(l)*oa(k,l)*(z-oz(k,l)) for l in range(no))))
def oC(k: Nat) -> Real:
    return al*kap() if k<12 else om()
ns = np()+gn(1)
def og(k: Nat, l: Nat, x: Real, y: Real, z: Real) -> Real:
    return oc(k,l)*exp(-(oa(k,l)*d2(x,y,z,ox(k,l),oy(k,l),oz(k,l))))
def orr(k: Nat, l: Nat, x: Real, y: Real, z: Real, h: Real, g: Real) -> Real:
    def f(m: Real) -> Real:
        return g*(exp(m)-m)
    return f(2*oa(k,l)*h*(abs(x-ox(k,l))+abs(y-oy(k,l))+abs(z-oz(k,l)))) if 0<oc(k,l) else g*(1-3*oa(k,l)*h**2)
def bad(x: Real, y: Real, z: Real, h: Real) -> Nat:
    @table(ns)
    def g(l: Nat) -> Real:
        return og(0,l,x,y,z)
    r = sum(orr(0,l,x,y,z,h,g(l)) for l in range(ns))
    gx = sum(g(l)*oa(0,l)*(x-ox(0,l)) for l in range(ns))
    gy = sum(g(l)*oa(0,l)*(y-oy(0,l)) for l in range(ns))
    gz = sum(g(l)*oa(0,l)*(z-oz(0,l)) for l in range(ns))
    def f(k: Nat) -> Real:
        @table(nu(2))
        def w(l: Nat) -> Real:
            return og(k,ns+l,x,y,z)
        return r+sum(orr(k,ns+l,x,y,z,h,w(l)) for l in range(nu(2)))+2*h*(abs(gx+sum(w(l)*oa(k,ns+l)*(x-ox(k,ns+l)) for l in range(nu(2))))+abs(gy+sum(w(l)*oa(k,ns+l)*(y-oy(k,ns+l)) for l in range(nu(2))))+abs(gz+sum(w(l)*oa(k,ns+l)*(z-oz(k,ns+l)) for l in range(nu(2)))))
    return sum(0 if f(k)<oC(k) else 1 for k in range(12))
def tree(k: Nat, d: Nat, x: Real, y: Real, z: Real, h: Real) -> Nat:
    return 0 if d==0 else 1 if (cell(k,x,y,z,h)<oC(k) if k==12 else bad(x,y,z,h)==0) else prod(tree(k,d-1,x+(i%2-1/2)*h,y+(i//2%2-1/2)*h,z+(i//4-1/2)*h,h/2) for i in range(8)) if d<34 else prod(tree(k,d-1,x+(a-1/2)*h,y+(b-1/2)*h,z+(c-1/2)*h,h/2) for a in range(2) for b in range(2) for c in range(2))
assert all(0<=oa(k,l) and abs(ox(k,l))<=8 and abs(oy(k,l))<=8 and abs(oz(k,l))<=8 for k in range(13) for l in range(no))
assert all(sum(max(oc(k,l),0)*exp(-(oa(k,l)*3136)) for l in range(no))<=oC(k) for k in range(13)) and 0<tree(12,40,0,0,0,64) and 0<tree(13,40,0,0,0,64)
@table(14,nb(),gn(1))
def ra(g: Nat, i: Nat, l: Nat) -> Real:
    return gex(g,l)+be(i)
@table(14,nb(),gn(1))
def rw(g: Nat, i: Nat, l: Nat) -> Real:
    return gco(g,l)*exp(-(hm(gex(g,l),be(i))*d2(ux(g,l),uy(g,l),uz(g,l),px(i),py(i),pz(i))))*vol(ra(g,i,l))
@table(14,nb(),gn(1))
def rx(g: Nat, i: Nat, l: Nat) -> Real:
    return mid(gex(g,l),ux(g,l),be(i),px(i))
@table(14,nb(),gn(1))
def ry(g: Nat, i: Nat, l: Nat) -> Real:
    return mid(gex(g,l),uy(g,l),be(i),py(i))
@table(14,nb(),gn(1))
def rz(g: Nat, i: Nat, l: Nat) -> Real:
    return mid(gex(g,l),uz(g,l),be(i),pz(i))
@table(14,nb(),nb())
def UM(g: Nat, i: Nat, j: Nat) -> Real:
    return sum(rw(g,i,l)/vol(ra(g,i,l))*ov(ra(g,i,l),be(j),d2(rx(g,i,l),ry(g,i,l),rz(g,i,l),px(j),py(j),pz(j))) for l in range(gn(g)))
@table(14,nb(),nb())
def DX(g: Nat, i: Nat, j: Nat) -> Real:
    return sum(rw(g,i,l)*vol(be(j))*cou(hm(ra(g,i,l),be(j)),d2(rx(g,i,l),ry(g,i,l),rz(g,i,l),px(j),py(j),pz(j))) for l in range(gn(g)))/(4*pi)
@table(14,nb(),nb())
def RR(g: Nat, i: Nat, j: Nat) -> Real:
    return sum(rw(g,i,l)*sum(rw(g,j,m)*cou(hm(ra(g,i,l),ra(g,j,m)),d2(rx(g,i,l),ry(g,i,l),rz(g,i,l),rx(g,j,m),ry(g,j,m),rz(g,j,m))) for m in range(gn(g))) for l in range(gn(g)))/(4*pi) if j<=i else 0
@table(nb(),nb())
def KM(i: Nat, j: Nat) -> Real:
    return kn(be(i),be(j),d2(px(i),py(i),pz(i),px(j),py(j),pz(j)))
@table(nb(),nb())
def MM(i: Nat, j: Nat) -> Real:
    return kap()**2*DX(0,i,j)+2*kap()*UM(0,i,j)+KM(i,j)
@table(14,nb(),nb())
def NN(g: Nat, i: Nat, j: Nat) -> Real:
    return kap()*DX(g,i,j)+UM(g,i,j)
@table(14,nb(),nb())
def XX(g: Nat, i: Nat, j: Nat) -> Real:
    return sum(NN(g,i,l)*Yi(j,l) for l in range(nb()))
@table(14,nb(),nb())
def XM(g: Nat, i: Nat, j: Nat) -> Real:
    return 2*NN(g,i,j)-sum(XX(g,i,l)*MM(j,l) for l in range(nb()))
@table(14,nb(),nb())
def Res(g: Nat, i: Nat, j: Nat) -> Real:
    return (RR(g,i,j) if j<=i else RR(g,j,i))-sum(XX(g,i,l)*XM(g,j,l) for l in range(nb()))
def PW(i: Nat) -> Real:
    return 2*be(i)*pw(i)/vol(be(i))
assert psd(np(), lambda i,j: (tau(3)*PW(i) if i==j else 0)-PW(i)*Res(0,i,j)*PW(j))
assert om()+tau(0)+tau(1)+tau(2)+tau(3)+4*eT()*(1+1/sp())<=al
cx = 4*eT()*(1+sp())*exp(2*ax()*(r0()+DL)**2)
@table(12,11,nb())
def VV(k: Nat, m: Nat, j: Nat) -> Real:
    return sum(sqrt(Lam())*cn*cg(p) if j==ci(m,p) else 0 for p in range(6)) if m<2 else vd(k,m,j)
@table(12,11,nb())
def SV(k: Nat, m: Nat, i: Nat) -> Real:
    return sum(VV(k,m,j)*UM(0,j,i) for j in range(nb()))
@table(12,11,11)
def RV(k: Nat, a: Nat, b: Nat) -> Real:
    return sum(VV(k,a,i)*sum(Res(0,i,j)*VV(k,b,j) for j in range(nb())) for i in range(nb()))
@table(12,11,nb())
def RS(k: Nat, a: Nat, j: Nat) -> Real:
    return sum(RV(k,a,b)*SV(k,b,j) for b in range(11))
@table(12,nb())
def xw(k: Nat, i: Nat) -> Real:
    return exp(-(hm(ax(),be(i))*d2(nx(3),ny(3),nz(tk(k),3),px(i),py(i),pz(i))))
def KX(k: Nat, i: Nat, j: Nat) -> Real:
    return xw(k,j)*(xw(k,i)*kn(ax()+be(i),ax()+be(j),d2(mid(ax(),nx(3),be(i),px(i)),mid(ax(),ny(3),be(i),py(i)),mid(ax(),nz(tk(k),3),be(i),pz(i)),mid(ax(),nx(3),be(j),px(j)),mid(ax(),ny(3),be(j),py(j)),mid(ax(),nz(tk(k),3),be(j),pz(j)))))
assert all(psd(nb(), lambda i,j: al*KM(i,j)+al*kap()*UM(0,i,j)-UM(1,i,j)-UM(k+2,i,j)-cx*KX(k,i,j)+sum(SV(k,m,i)*SV(k,m,j) for m in range(11))-Res(1,i,j)/tau(1)-Res(k+2,i,j)/tau(2)-sum(SV(k,m,i)*RS(k,m,j) for m in range(11))/tau(0)) for k in range(12))
def e1(k: Nat) -> Real:
    return -9*(al*kap()+sum(Cu(A) for A in range(4))+Cm())-sum(VV(k,2+m,i)*SV(k,2+m,i) for m in range(9) for i in range(nb()))
def eo(k: Nat) -> Real:
    return 2*e1(k)-4*(Lam()+mm()**2/(Lam()-mm()))-36*(Cf()+Cd())-153*Cp()-sum(cL(tk(k),j) for j in range(12))-sum(cT(j,A) for j in range(3) for A in range(2))
def tg(s: Real, t: Real, A: Nat) -> Real:
    return (3*nd(s,A,3)-nd(t,A,3))/(2*sqrt(nd(s,A,3))**3)
def rep0() -> Real:
    return 64/sqrt(nd(0,0,1))+8/sqrt(nd(0,0,2))+8/sqrt(nd(0,1,2))
assert all(0<nd(tk(k)+DL/2,A,3) for k in range(11) for A in range(3))
assert all(-160.7638<=show(eo(k+b)+rep0()+sum(ZZ(A)*tg(tk(k)+DL/2,tk(k+b),A) for A in range(3))) for k in range(11) for b in range(2))
def nv() -> Nat: ...
def pr(i: Nat, j: Nat) -> Nat: ...
def pa(i: Nat) -> Nat: ...
def pb(i: Nat) -> Nat: ...
def amp(i: Nat, j: Nat) -> Real: ...
nM = 9+nv()
nP = nh()*(nh()+1)//2
nR = nM*(nM+1)//2
assert all(0<ha(a) for a in range(nh())) and nM<=nh()
assert all((pa(pr(a,b))==a and pb(pr(a,b))==b) or (pa(pr(a,b))==b and pb(pr(a,b))==a) for a in range(nh()) for b in range(nh()))
@table(nh(),nh())
def HS(a: Nat, b: Nat) -> Real:
    return ov(ha(a),ha(b),d2(hp(a,0),hp(a,1),hp(a,2),hp(b,0),hp(b,1),hp(b,2)))
@table(nM,nM)
def HG(i: Nat, j: Nat) -> Real:
    return sum(hc(i,a)*sum(hc(j,b)*HS(a,b) for b in range(nh())) for a in range(nh()))
@table(nM,nM)
def OO(i: Nat, m: Nat) -> Real:
    return (1 if m==i else 0)-sum(sum(OO(j,a)*HG(a,i) for a in range(nM))/sum(OO(j,a)*sum(OO(j,b)*HG(a,b) for b in range(nM)) for a in range(nM))*OO(j,m) for j in range(i))
@table(nM)
def ON(j: Nat) -> Real:
    return sum(OO(j,a)*sum(OO(j,b)*HG(a,b) for b in range(nM)) for a in range(nM))
assert all(0<ON(j) for j in range(nM))
@table(nM,nh())
def MO(i: Nat, a: Nat) -> Real:
    return sum(OO(i,m)*hc(m,a) for m in range(nM))/sqrt(ON(i))
@table(nP)
def qa(P: Nat) -> Real:
    return ha(pa(P))+ha(pb(P))
@table(nP)
def qw(P: Nat) -> Real:
    return HS(pa(P),pb(P))
@table(nP)
def qx(P: Nat) -> Real:
    return mid(ha(pa(P)),hp(pa(P),0),ha(pb(P)),hp(pb(P),0))
@table(nP)
def qy(P: Nat) -> Real:
    return mid(ha(pa(P)),hp(pa(P),1),ha(pb(P)),hp(pb(P),1))
@table(nP)
def qz(P: Nat) -> Real:
    return mid(ha(pa(P)),hp(pa(P),2),ha(pb(P)),hp(pb(P),2))
@table(nh(),nh())
def HA(a: Nat, b: Nat) -> Real:
    return 1/2*kn(ha(a),ha(b),d2(hp(a,0),hp(a,1),hp(a,2),hp(b,0),hp(b,1),hp(b,2)))+qw(pr(a,b))*sum(-ZZ(A)*cou(qa(pr(a,b)),d2(qx(pr(a,b)),qy(pr(a,b)),qz(pr(a,b)),nx(A),ny(A),nz(1.8,A))) for A in range(4))
@table(nM,nM)
def HM(i: Nat, j: Nat) -> Real:
    return sum(MO(i,a)*sum(MO(j,b)*HA(a,b) for b in range(nh())) for a in range(nh()))
@table(nP,nP)
def T0(P: Nat, Q: Nat) -> Real:
    return qw(P)*qw(Q)*cou(hm(qa(P),qa(Q)),d2(qx(P),qy(P),qz(P),qx(Q),qy(Q),qz(Q)))
@table(nP,nM,nh())
def T1(P: Nat, s: Nat, c: Nat) -> Real:
    return sum(MO(s,d)*T0(P,pr(c,d)) for d in range(nh()))
@table(nR,nP)
def T2(R: Nat, P: Nat) -> Real:
    return sum(MO(pa(R),c)*T1(P,pb(R),c) for c in range(nh()))
@table(nR,nM,nh())
def T3(R: Nat, q: Nat, a: Nat) -> Real:
    return sum(MO(q,b)*T2(R,pr(a,b)) for b in range(nh()))
@table(nR,nR)
def T4(R: Nat, P: Nat) -> Real:
    return sum(MO(pa(P),a)*T3(R,pb(P),a) for a in range(nh()))
def WM(p: Nat, q: Nat, r: Nat, s: Nat) -> Real:
    return T4(pr(r,s),pr(p,q))
@table(nM,nM)
def HQ(p: Nat, s: Nat) -> Real:
    return HM(p,s)-sum(WM(p,q,q,s) for q in range(nM))/2
def TT(i: Nat, a: Nat, k: Nat, c: Nat) -> Real:
    return amp(i*nv()+a,k*nv()+c)
@table(9,nv(),9,nv())
def MS(i: Nat, a: Nat, j: Nat, b: Nat) -> Real:
    return (((sum(HQ(l,l) for l in range(9)) if a==b else 0)+HQ(9+a,9+b) if i==j else 0)-(HQ(j,i) if a==b else 0))+((sum((((sum(WM(k,k,l,l) for l in range(9)) if a==b else 0)+WM(k,k,9+a,9+b) if i==j else 0)-(WM(k,k,j,i) if a==b else 0)) for k in range(9))+sum((((sum(WM(9+a,9+c,l,l) for l in range(9)) if c==b else 0)+WM(9+a,9+c,9+c,9+b) if i==j else 0)-(WM(9+a,9+c,j,i) if c==b else 0)) for c in range(nv()))-sum((((sum(WM(k,i,l,l) for l in range(9)) if a==b else 0)+WM(k,i,9+a,9+b) if k==j else 0)-(WM(k,i,j,k) if a==b else 0)) for k in range(9)))+WM(9+a,i,j,9+b)+WM(j,9+b,9+a,i)+((sum(WM(k,9+c,9+c,k) for k in range(9) for c in range(nv())) if a==b else 0)-sum(WM(k,9+b,9+a,k) for k in range(9)) if i==j else 0)-(sum(WM(j,9+c,9+c,i) for c in range(nv())) if a==b else 0))/2
E00 = 2*(sum(HQ(k,k) for k in range(9))+(sum(WM(k,k,l,l) for k in range(9) for l in range(9))+sum(WM(k,9+c,9+c,k) for k in range(9) for c in range(nv())))/2)+sum(WM(k,k,l,l) for k in range(9) for l in range(9))
@table(9,nv(),9,nv())
def Sig(i: Nat, a: Nat, k: Nat, c: Nat) -> Real:
    return WM(i,9+a,k,9+c)+WM(9+a,i,9+c,k)+sum(MS(i,a,j,b)*TT(j,b,k,c) for j in range(9) for b in range(nv()))+sum(MS(k,c,j,b)*TT(i,a,j,b) for j in range(9) for b in range(nv()))+(sum((sum(WM(j,j,l,l)*TT(i,a,k,c) for l in range(9))+sum(WM(j,j,9+c,9+d)*TT(i,a,k,d) for d in range(nv()))-sum(WM(j,j,l,k)*TT(i,a,l,c) for l in range(9))) for j in range(9))+sum((sum(WM(9+a,9+b,l,l)*TT(i,b,k,c) for l in range(9))+sum(WM(9+a,9+b,9+c,9+d)*TT(i,b,k,d) for d in range(nv()))-sum(WM(9+a,9+b,l,k)*TT(i,b,l,c) for l in range(9))) for b in range(nv()))-sum((sum(WM(j,i,l,l)*TT(j,a,k,c) for l in range(9))+sum(WM(j,i,9+c,9+d)*TT(j,a,k,d) for d in range(nv()))-sum(WM(j,i,l,k)*TT(j,a,l,c) for l in range(9))) for j in range(9)))
assert show((E00+sum(TT(i,a,k,c)*Sig(i,a,k,c) for i in range(9) for a in range(nv()) for k in range(9) for c in range(nv())))/(1+sum(TT(i,a,k,c)*TT(i,a,k,c) for i in range(9) for a in range(nv()) for k in range(9) for c in range(nv())))+(rep0()+sum(ZZ(A)*(1/sqrt(nd(1.8,A,3))) for A in range(3))))<-151.252569
```

The certificate's arrays, by value or by size: nb = 480; np = 337; ci = [[337, 338, 339, 340, 341, 342], [343, 344, 345, 346, 347, 348]]; bn: 480; be: 480; bo: 480 × 3; pw: 480; om = 0.275; kap = 0.303; Yi: 480 × 480; vd: 12 × 11 × 480; sp = 0.7223972674407255; ax = 5.857791484781602; tau = [0.01836759977387081, 0.0781162741248235, 0.022753252992347196, 0.04281862717385102]; nh = 90; nv = 44; ha: 90; hp: 90 × 3; hc: 53 × 90; pa: 4095; pb: 4095; pr: 90 × 90; amp: 396 × 396; grid: 4005; ng = 4004; nu = [1, 54, 8]; uc: 3 × 54; ua: 3 × 54; un: 3 × 54; gc: 15 × 5; ge: 15 × 5; lc: 12 × 4 × 4; le: 12 × 4; tc: 3 × 17; te: 3 × 17; sc: 3 × 2 × 5; se: 3 × 5; lev: 3 × 48; cg = [0.2554918510186005, 1.667156372351177, 3.0333912838948107, 3.1292842048282195, 2.4055240797025297, 1.39053276099628]; ca = [3.6, 9.5, 26.0, 80.0, 330.0, 2400.0]; va: 7; vf: 7; vs = [0.36487657144494406, 0.0, 0.0, 0.0, 0.0, 0.0, 0.0]; vb: 7; mm = 1.316980170104145; Lam = 19.61911013498719; fc: 26; fe: 26; nf = 26; Cf = 0.00015; Cd = 0.0; Cp = 9.353847214082605e-05; mc: 17; me: 17; nm = 17; Cm = 0.001574493994512994; eT = 0.006597499999999999; r0 = 0.08; eH = [2.2999999999999996e-06, 2.2999999999999996e-06, 1.1499999999999998e-06, 0.0]; Cu = [0.007925104200866905, 0.007942823592629149, 0.010859550679690227, 0.012044682832160578].

The calls to `show` printed:

```text
[-160.7591739039452157352451 +/- 1.84e-13]
[-160.7637981698402746288584 +/- 1.84e-13]
[-160.7362877045089585370321 +/- 1.84e-13]
[-160.7629286406418367486275 +/- 1.84e-13]
[-160.7365363550117112958738 +/- 1.84e-13]
[-160.7595198498637732395795 +/- 1.84e-13]
[-160.7632208714435250970591 +/- 1.84e-13]
[-160.7185831980162297226059 +/- 1.84e-13]
[-160.7168223681511681735809 +/- 1.84e-13]
[-160.7183702045337505721733 +/- 1.84e-13]
[-160.7176492370510838100014 +/- 1.84e-13]
[-160.7174900684802634546718 +/- 1.84e-13]
[-160.7189172181597383480638 +/- 1.84e-13]
[-160.7170059587960048559286 +/- 1.84e-13]
[-160.7157716583004269543818 +/- 1.84e-13]
[-160.7190559641078213593665 +/- 1.84e-13]
[-160.7158932178197782812764 +/- 1.84e-13]
[-160.7095684094292457768362 +/- 1.84e-13]
[-160.7094613989395832965603 +/- 1.84e-13]
[-160.7112570379099248331706 +/- 1.84e-13]
[-160.7111624126099040526986 +/- 1.84e-13]
[-160.7173220548772261699878 +/- 1.84e-13]
[-151.2525699352477529672621 +/- 7.45e-9]
```

## Proof

Comments that start with `-->` or `/->` are Lean's own output: what is new in the first goal and its hypotheses before the next tactic, apart from very long entries. In them, … is a subterm that hasn't changed since that goal or hypothesis was last shown.

```lean
open MeasureTheory Real Finset
open scoped SchwartzMap
set_option maxHeartbeats 1000000
noncomputable section
section
abbrev SS := 𝓢(Space, ℝ)
def ds (x P : Space) : ℝ := ‖x-P‖^2
def ga (a : ℝ) (P x : Space) : ℝ := exp (-(a*ds x P))
def vol (a : ℝ) : ℝ := π/a*√(π/a)
def hm (a b : ℝ) : ℝ := a*b/(a+b)
def mid (a : ℝ) (P : Space) (b : ℝ) (Q : Space) : Space := (a+b)⁻¹ • (a•P+b•Q)
def ee (k : Fin 3) : Space := EuclideanSpace.single k 1
lemma nsq (x : Space) : ‖x‖^2 = x 0^2+x 1^2+x 2^2 := by
  simp [EuclideanSpace.norm_sq_eq, Fin.sum_univ_three]
lemma ds_eq (x P : Space) : ds x P = (x 0-P 0)^2+(x 1-P 1)^2+(x 2-P 2)^2 := by simp [ds,nsq]
lemma ds_comm (x P) : ds x P = ds P x := by simp only [ds_eq]; ring
lemma ds_nn (x P) : 0 ≤ ds x P := sq_nonneg _
lemma ds_pos {x P} (h : x ≠ P) : 0 < ds x P := pow_pos (norm_pos_iff.2 (sub_ne_zero.2 h)) 2
@[simp] lemma ds_self (x) : ds x x = 0 := by simp [ds]
lemma sqrt_ds (x P) : √(ds x P) = ‖x-P‖ := by simp [ds]
lemma ga_pos (a P x) : 0 < ga a P x := exp_pos _
lemma ga_comm (a P x) : ga a P x = ga a x P := by rw [ga,ds_comm,ga]
lemma ga_le {a} (h : 0 ≤ a) (P x) : ga a P x ≤ 1 := by simpa [ga] using mul_nonneg h (ds_nn x P)
lemma ga_norm {a} (h : 0 ≤ a) (P x) : ‖ga a P x‖ ≤ 1 := by rw [norm_of_nonneg (ga_pos ..).le]; /-> ⊢ ga a P x ≤ 1 -/ exact ga_le h ..
lemma ga_add (a b P x) : ga (a+b) P x = ga a P x * ga b P x := by simp only [ga,← exp_add]; congr 1; /-> ⊢ -((a + b) * ds x P) = -(a * ds x P) + -(b * ds x P) -/ ring
@[simp] lemma ga_zero (P x) : ga 0 P x = 1 := by simp [ga]
@[simp] lemma ga_self (a x) : ga a x x = 1 := by simp [ga]
@[fun_prop] lemma ds_cont {X} [TopologicalSpace X] {f g : X → Space} (hf : Continuous f) (hg : Continuous g) : Continuous fun x => ds (f x) (g x) := by unfold ds; fun_prop
@[fun_prop] lemma ga_cont {X} [TopologicalSpace X] (a) {f g : X → Space} (hf : Continuous f) (hg : Continuous g) : Continuous fun x => ga a (f x) (g x) := by unfold ga; fun_prop
lemma hm_pos {a b} (h : 0<a) (k : 0<b) : 0<hm a b := by unfold hm; positivity
lemma vol_pos {a} (h : 0<a) : 0<vol a := by unfold vol; positivity
lemma ga_mul {a b} (h : 0<a+b) (P Q x) : ga a P x * ga b Q x = ga (hm a b) Q P * ga (a+b) (mid a P b Q) x := by
  simp only [ga,← exp_add,ds_eq,mid,hm]; congr 1; simp; field_simp; ring
lemma vol_rpow {a} (h : 0<a) : (π/a)^(3/2:ℝ) = vol a := by
  rw [vol,sqrt_eq_rpow,← rpow_one_add' (by positivity)] <;> norm_num
lemma int_ga {a} (h : 0<a) (P) : ∫ x, ga a P x = vol a := by
  have := GaussianFourier.integral_rexp_neg_mul_sq_norm (V:=Space) h
  --> this : ∫ (v : Space), rexp (-a * ‖v‖ ^ 2) = (π / a) ^ (↑(Module.finrank ℝ Space) / 2)
  rw [← integral_sub_right_eq_self _ P] at this
  --> this : ∫ (x : Space), rexp (-a * ‖x - P‖ ^ 2) ∂volume = (π / a) ^ (↑(Module.finrank ℝ Space) / 2)
  simpa [ga,ds,vol_rpow h] using this

structure HI {X} [MeasureSpace X] (f : X → ℝ) (v : ℝ) : Prop where
  i : Integrable f
  e : ∫ x, f x = v
section
variable {X : Type*} [MeasureSpace X] {f g : X → ℝ} {u v : ℝ}
lemma HI.of (h : Integrable f) : HI f (∫ x, f x) := ⟨h,rfl⟩
lemma HI.add (h : HI f u) (k : HI g v) : HI (fun x => f x+g x) (u+v) := ⟨h.i.add k.i, by rw [integral_add h.i k.i,h.e,k.e]⟩
lemma HI.sub (h : HI f u) (k : HI g v) : HI (fun x => f x-g x) (u-v) := ⟨h.i.sub k.i, by rw [integral_sub h.i k.i,h.e,k.e]⟩
lemma HI.mul (h : HI f u) (c : ℝ) : HI (fun x => c*f x) (c*u) := ⟨h.i.const_mul c, by rw [integral_const_mul,h.e]⟩
lemma HI.sum {ι} (s : Finset ι) {f : ι → X → ℝ} {u : ι → ℝ} (h : ∀ i ∈ s, HI (f i) (u i)) : HI (fun x => ∑ i ∈ s, f i x) (∑ i ∈ s, u i) := …  -- left out, as it's much like another proof
lemma HI.rs {n} {f : ℕ → X → ℝ} {u : ℕ → ℝ} (h : ∀ i < n, HI (f i) (u i)) : HI (fun x => ∑ i ∈ range n, f i x) (∑ i ∈ range n, u i) := HI.sum _ fun i hi => h i (mem_range.1 hi)
lemma HI.us {ι} [Fintype ι] {f : ι → X → ℝ} {u : ι → ℝ} (h : ∀ i, HI (f i) (u i)) : HI (fun x => ∑ i, f i x) (∑ i, u i) := HI.sum _ fun i _ => h i
lemma HI.c (h : HI f u) (a : ∀ x, g x = f x) (b : v = u) : HI g v := by rwa [funext a,b]
lemma HI.le (h : HI f u) (k : HI g v) (a : ∀ x, f x ≤ g x) : u ≤ v := by rw [← h.e,← k.e]; exact integral_mono h.i k.i a
lemma HI.ale (h : HI f u) (k : HI g v) (a : ∀ᵐ x, f x ≤ g x) : u ≤ v := by rw [← h.e,← k.e]; exact integral_mono_ae h.i k.i a
lemma HI.nn (h : HI f u) (a : ∀ x, 0 ≤ f x) : 0 ≤ u := by rw [← h.e]; exact integral_nonneg a
lemma HI.ann (h : HI f u) (a : ∀ᵐ x, 0 ≤ f x) : 0 ≤ u := by rw [← h.e]; exact integral_nonneg_of_ae a
end
lemma rcg {M} [AddCommMonoid M] {n} {f g : ℕ → M} (h : ∀ i < n, f i = g i) : ∑ i ∈ range n, f i = ∑ i ∈ range n, g i := sum_congr rfl fun i hi => h i (mem_range.1 hi)
lemma rle {n} {f g : ℕ → ℝ} (h : ∀ i < n, f i ≤ g i) : ∑ i ∈ range n, f i ≤ ∑ i ∈ range n, g i := sum_le_sum fun i hi => h i (mem_range.1 hi)
lemma scg {ι} {s : Finset ι} {f g : ι → ℝ} (h : ∀ i, f i = g i) : ∑ i ∈ s, f i = ∑ i ∈ s, g i := sum_congr rfl fun i _ => h i
macro "sring" : tactic => `(tactic| ((repeat' (with_reducible_and_instances refine scg fun _ => ?_)); try ring1))
lemma hi_ga {a} (h : 0<a) (P) : HI (ga a P) (vol a) := ⟨.of_integral_ne_zero (by rw [int_ga h]; exact (vol_pos h).ne'),int_ga h P⟩
def ov (a : ℝ) (P : Space) (b : ℝ) (Q : Space) := ga (hm a b) Q P * vol (a+b)
lemma hi_gg {a b} (h : 0<a+b) (P Q) : HI (fun x => ga a P x*ga b Q x) (ov a P b Q) := ((hi_ga h _).mul _).c (ga_mul h P Q) rfl

lemma ga_smooth (a P) : ContDiff ℝ (⊤:ℕ∞) (ga a P) := (contDiff_const.mul ((contDiff_id.sub contDiff_const).norm_sq ℝ)).neg.exp
def gs0 (a : ℝ) (h : 0<a) : SS where
  toFun := ga a 0
  smooth' := ga_smooth a 0
  decay' k n := by
    --> ⊢ ∃ C, ∀ (x : Space), ‖x‖ ^ k * ‖iteratedFDeriv ℝ n (ga a 0) x‖ ≤ C
    have ht : Function.HasTemperateGrowth (fun x : Space => -(a*‖x‖^2)) := by fun_prop
    obtain ⟨l,C,hC,H⟩ := ht.norm_iteratedFDeriv_le_uniform n
    --> l : ℕ;  C : ℝ;  hC : 0 ≤ C
    --> H : ∀ N ≤ n, ∀ (x : Space), ‖iteratedFDeriv ℝ N (fun x => -(a * ‖x‖ ^ 2)) x‖ ≤ C * (1 + ‖x‖) ^ l
    refine ⟨n.factorial*(C+1)^n*exp ((k+l*n)^2/(4*a)),fun x => ?_⟩
    --> x : Space
    --> ⊢ ‖x‖ ^ k * ‖iteratedFDeriv ℝ n (ga a 0) x‖ ≤ ↑n.factorial * (C + 1) ^ n * rexp ((↑k + ↑l * ↑n) ^ 2 / (4 * a))
    have h1 : 1+‖x‖ ≤ exp ‖x‖ := by linarith [add_one_le_exp ‖x‖]
    have := norm_iteratedFDeriv_comp_le (n:=n) contDiff_exp ht.1 (mod_cast le_top) x (C:=exp (-(a*‖x‖^2))) (D:=(C+1)*exp ‖x‖^l)
      (fun i _ => by simp [norm_iteratedFDeriv_eq_norm_iteratedDeriv,iteratedDeriv_eq_iterate,iter_deriv_exp])
      (fun i h2 h3 => (H i h3 x).trans (le_trans (by gcongr; linarith) (le_self_pow₀ (one_le_mul_of_one_le_of_one_le (by linarith) (one_le_pow₀ (by simp))) (by omega))))
    --> this : ‖iteratedFDeriv ℝ n (rexp ∘ fun x => -(a * ‖x‖ ^ 2)) x‖ ≤ ↑n.factorial * rexp (-(a * ‖x‖ ^ 2)) * ((C + 1) * rexp ‖x‖ ^ l) ^ n
    have e : ga a 0 = exp ∘ fun x : Space => -(a*‖x‖^2) := by ext; /-> ⊢ ga a 0 x✝ = (rexp ∘ fun x => -(a * ‖x‖ ^ 2)) x✝ -/ simp [ga,ds]
    rw [e]
    --> ⊢ ‖x‖ ^ k * ‖iteratedFDeriv ℝ n (rexp ∘ fun x => -(a * ‖x‖ ^ 2)) x‖ ≤ …
    refine (mul_le_mul (pow_le_pow_left₀ (norm_nonneg x) (by linarith : ‖x‖ ≤ exp ‖x‖) k) this (by positivity) (by positivity)).trans ?_
    --> ⊢ rexp ‖x‖ ^ k * (↑n.factorial * rexp (-(a * ‖x‖ ^ 2)) * ((C + 1) * rexp ‖x‖ ^ l) ^ n) ≤ …
    calc _ = n.factorial*(C+1)^n*exp (k*‖x‖+n*(l*‖x‖)+ -(a*‖x‖^2)) := by simp only [exp_add,exp_nat_mul,mul_pow]; /-> ⊢ rexp ‖x‖ ^ k * (… * ((C + 1) ^ n * (rexp ‖x‖ ^ l) ^ n)) = ↑n.factorial * (C + 1) ^ n * (rexp ‖x‖ ^ k * (rexp ‖x‖ ^ l) ^ n * rexp (-(a * ‖x‖ ^ 2))) -/ ring
      _ ≤ _ := by gcongr; rw [le_div_iff₀ (by positivity)]; /-> ⊢ (↑k * ‖x‖ + ↑n * (↑l * ‖x‖) + -(a * ‖x‖ ^ 2)) * (4 * a) ≤ (↑k + ↑l * ↑n) ^ 2 -/ nlinarith [sq_nonneg (k+l*n-2*a*‖x‖)]
def gs (a : ℝ) (P : Space) : SS := if h : 0<a then (gs0 a h).compSubConstCLM ℝ P else 0
lemma gs_ap {a} (h : 0<a) (P) : ⇑(gs a P) = ga a P := by
  ext x; rw [gs,dif_pos h]; show ga a 0 (x-P) = _; /-> x : Space  ⊢ ga a 0 (x - P) = ga a P x -/ simp [ga,ds]
def mu (f : SS) : SS →L[ℝ] SS := SchwartzMap.pairing (ContinuousLinearMap.mul ℝ ℝ) f
@[simp] lemma mu_ap (f g x) : mu f g x = f x*g x := rfl
@[simp] lemma ss_sum {ι} (s : Finset ι) (f : ι → SS) (x) : (∑ i ∈ s, f i) x = ∑ i ∈ s, f i x := by
  classical induction s using Finset.induction <;> simp_all
lemma mu_gs {a b} (h : 0<a) (k : 0<b) (P Q) : mu (gs a P) (gs b Q) = ga (hm a b) Q P • gs (a+b) (mid a P b Q) := by
  ext x; /-> x : Space  ⊢ ((mu (gs a P)) (gs b Q)) x = (ga (hm a b) Q P • gs (a + b) (mid a P b Q)) x -/ simp [gs_ap,h,k,add_pos h k,ga_mul (add_pos h k)]
def dd (k : Fin 3) : SS →L[ℝ] SS := LineDeriv.lineDerivOpCLM ℝ SS (ee k)
lemma dd_ap (k f x) : dd k f x = fderiv ℝ f x (ee k) := rfl
abbrev BF := SS →ₗ[ℝ] SS →ₗ[ℝ] ℝ
lemma iss (f g : SS) : Integrable fun x => f x*g x := (mu f g).integrable
def BS : BF := LinearMap.mk₂ ℝ (fun f g => ∫ x, f x*g x)
  (fun f g h => by simp [add_mul,integral_add (iss _ _) (iss _ _)]) (fun c f g => by simp [mul_assoc,integral_const_mul])
  (fun f g h => by simp [mul_add,integral_add (iss _ _) (iss _ _)]) (fun c f g => by simp [mul_left_comm,integral_const_mul])
lemma hS (f g : SS) : HI (fun x => f x*g x) (BS f g) := .of (iss f g)
def BK : BF := ∑ k, BS.compl₁₂ (dd k).toLinearMap (dd k).toLinearMap
lemma BK_ap (f g) : BK f g = ∑ k, BS (dd k f) (dd k g) := by simp [BK]
lemma hK (f g : SS) : HI (fun x => ∑ k, dd k f x*dd k g x) (BK f g) := by rw [BK_ap]; /-> ⊢ HI (fun x => ∑ k, ((dd k) f) x * ((dd k) g) x) (∑ k, (BS ((dd k) f)) ((dd k) g)) -/ exact .us fun k => hS _ _
lemma S_comm (f g) : BS f g = BS g f := ((hS f g).c (fun _ => mul_comm _ _) rfl).e.symm
lemma K_comm (f g) : BK f g = BK g f := by simp only [BK_ap,S_comm]
lemma S_nn (f) : 0 ≤ BS f f := (hS f f).nn fun _ => mul_self_nonneg _
lemma K_nn (f) : 0 ≤ BK f f := by rw [BK_ap]; /-> ⊢ 0 ≤ ∑ k, (BS ((dd k) f)) ((dd k) f) -/ exact sum_nonneg fun _ _ => S_nn _
lemma S_gs {a b} (h : 0<a) (k : 0<b) (P Q) : BS (gs a P) (gs b Q) = ov a P b Q := by
  rw [← (hS _ _).e,gs_ap h,gs_ap k,(hi_gg (add_pos h k) P Q).e]
lemma dd_ld (k) (f : SS) (x) : HasDerivAt (fun t : ℝ => f (x+t•ee k)) (dd k f x) 0 := (f.differentiableAt.hasFDerivAt).hasLineDerivAt _
lemma co_ld (k) (x P : Space) : HasDerivAt (fun t : ℝ => (x+t•ee k) k-P k) 1 0 := by
  simpa [ee] using (hasDerivAt_id' (0:ℝ)).const_add (x k)
lemma ds_ld (k) (x P) : HasDerivAt (fun t : ℝ => ds (x+t•ee k) P) (2*(x k-P k)) 0 := by
  have := ((((hasDerivAt_id' (0:ℝ)).smul_const (ee k)).const_add x).sub_const P).norm_sq
  --> this : HasDerivAt (fun x_1 => ‖x + x_1 • ee k - P‖ ^ 2) (2 * inner ℝ (x + 0 • ee k - P) (1 • ee k)) 0
  simpa [ds,ee,EuclideanSpace.inner_single_right] using this
lemma ga_ld (a k x P) : HasDerivAt (fun t : ℝ => ga a P (x+t•ee k)) (-2*a*(x k-P k)*ga a P x) 0 :=
  ((ds_ld k x P).const_mul a).fun_neg.exp.congr_deriv (by simp [ga]; /-> ⊢ rexp (-(a * ds x P)) * (a * (2 * (x.ofLp k - P.ofLp k))) = 2 * a * (x.ofLp k - P.ofLp k) * rexp (-(a * ds x P)) -/ ring)
lemma dd_gs {a} (h : 0<a) (k P x) : dd k (gs a P) x = -2*a*(x k-P k)*ga a P x :=
  (dd_ld k _ x).unique (by rw [gs_ap h]; /-> ⊢ HasDerivAt (fun t => ga a P (x + t • ee k)) (-2 * a * (x.ofLp k - P.ofLp k) * ga a P x) 0 -/ exact ga_ld ..)
lemma dd_gs2 {a} (h : 0<a) (k P x) : dd k (dd k (gs a P)) x = (4*a^2*(x k-P k)^2-2*a)*ga a P x := by
  refine (dd_ld k _ x).unique ?_
  --> ⊢ HasDerivAt (fun t => ((dd k) (gs a P)) (x + t • ee k)) (… * ga a P x) 0
  simp only [dd_gs h]
  --> ⊢ HasDerivAt (fun t => -2 * a * ((x + t • ee k).ofLp k - P.ofLp k) * ga a P (x + t • ee k)) … 0
  exact (((co_ld k x P).const_mul (-2*a)).fun_mul (ga_ld a k x P)).congr_deriv (by simp; /-> ⊢ -(2 * a * ga a P x) + 2 * a * (x.ofLp k - P.ofLp k) * (2 * a * (x.ofLp k - P.ofLp k) * ga a P x) = … * ga a P x -/ ring)
lemma hi_dd (k f) : HI (dd k f) 0 := ⟨(dd k f).integrable, by
  --> ⊢ ∫ (x : Space), ((dd k) f) x = 0
  have := integral_mul_fderiv_eq_neg_fderiv_mul_of_integrable (μ:=volume) (f:=fun _ : Space => (1:ℝ)) (g:=f) (v:=ee k) (by simp) (by simpa [← dd_ap] using (dd k f).integrable) (by simpa using f.integrable) (by simp) (fun _ _ => f.differentiableAt)
  --> this : ∫ (x : Space), 1 * (fderiv ℝ (⇑f) x) (ee k) = -∫ (x : Space), (fderiv ℝ (fun x => 1) x) (ee k) * f x
  simpa [dd_ap] using this⟩
def kn (a : ℝ) (P : Space) (b : ℝ) (Q : Space) := hm a b*(6-4*hm a b*ds P Q)*ov a P b Q
lemma K_gs {a b} (h : 0<a) (k : 0<b) (P Q) : BK (gs a P) (gs b Q) = kn a P b Q := by
  have p := add_pos h k
  --> p : 0 < a + b
  let g := gs (a+b) (mid a P b Q)
  rw [← (hK _ _).e]
  --> ⊢ ∫ (x : Space), ∑ k, ((dd k) (gs a P)) x * ((dd k) (gs b Q)) x = kn a P b Q
  refine (((((HI.us fun i => ((hi_dd i (dd i g)).mul (a*b/(a+b)^2)).add ((hi_dd i g).mul (-2*hm a b*(a-b)/(a+b)*(P i-Q i))))).add ((hi_ga p (mid a P b Q)).mul (hm a b*(6-4*hm a b*ds P Q)))).mul (ga (hm a b) Q P)).c (fun x => ?_) (by simp [kn,ov]; ring)).e
  --> x : Space
  --> ⊢ … = ga (hm a b) Q P * (∑ i, (a * b / (a + b) ^ 2 * ((dd i) ((dd i) g)) x + -2 * hm a b * (a - b) / (a + b) * (P.ofLp i - Q.ofLp i) * ((dd i) g) x) + hm a b * (6 - 4 * hm a b * ds P Q) * ga (a + b) (mid a P b Q) x)
  trans (∑ i, 4*a*b*(x i-P i)*(x i-Q i))*(ga a P x*ga b Q x)
  --> ⊢ … = (∑ i, 4 * a * b * (x.ofLp i - P.ofLp i) * (x.ofLp i - Q.ofLp i)) * (ga a P x * ga b Q x)
  · simp only [dd_gs h,dd_gs k,sum_mul]; /-> ⊢ ∑ x_1, -2 * a * (x.ofLp x_1 - P.ofLp x_1) * ga a P x * (-2 * b * (x.ofLp x_1 - Q.ofLp x_1) * ga b Q x) = ∑ i, … * (ga a P x * ga b Q x) -/ sring
  --> ⊢ (∑ i, 4 * a * b * (x.ofLp i - P.ofLp i) * (x.ofLp i - Q.ofLp i)) * (ga a P x * ga b Q x) = …
  simp only [g,dd_gs2 p,dd_gs p,ga_mul p,Fin.sum_univ_three,ds_eq]
  generalize ga (a+b) _ _ = u
  --> u : ℝ  ⊢ (long)
  generalize ga _ _ _ = v
  --> v : ℝ  ⊢ (long)
  simp [mid,hm]; field_simp; ring

lemma sing0 {n : ℕ} (h : n<3) : ∃ k : Space → ℝ, Integrable k ∧ (∀ x, 0 ≤ k x) ∧ ∀ x, 1/‖x‖^n ≤ 1+k x := …  -- left out, as it's proved elsewhere
lemma ss_bd (f : SS) : ∃ C, ∀ x, ‖f x‖ ≤ C := ⟨_,f.norm_le_seminorm ℝ⟩
lemma sing {n : ℕ} (h : n<3) (f : SS) (P : Space) : Integrable fun x => 1/‖x-P‖^n*f x := by
  obtain ⟨k,a,b,c⟩ := sing0 h
  --> k : Space → ℝ;  a : Integrable k volume;  b : ∀ (x : Space), 0 ≤ k x
  --> c : ∀ (x : Space), 1 / ‖x‖ ^ n ≤ 1 + k x
  obtain ⟨C,hC⟩ := ss_bd f
  --> C : ℝ;  hC : ∀ (x : Space), ‖f x‖ ≤ C
  have := f.continuous
  --> this : Continuous ⇑f
  refine (f.integrable.norm.add ((a.comp_sub_right P).mul_const C)).mono' (Measurable.aestronglyMeasurable (by fun_prop)) (.of_forall fun x => ?_)
  --> x : Space  ⊢ ‖1 / ‖x - P‖ ^ n * f x‖ ≤ ((fun a => ‖f a‖) + fun x => k (x - P) * C) x
  rw [norm_mul,norm_of_nonneg (by positivity),Pi.add_apply]
  --> ⊢ 1 / ‖x - P‖ ^ n * ‖f x‖ ≤ ‖f x‖ + k (x - P) * C
  nlinarith [b (x-P),c (x-P),hC x,norm_nonneg (f x)]
lemma sing1 (f : SS) (P : Space) : Integrable fun x => 1/‖x-P‖*f x := by simpa using sing (n:=1) (by simp) f P
lemma sing2 (f g : SS) : Integrable fun x : Space × Space => 1/‖x.1-x.2‖*(f x.1*g x.2) := by
  obtain ⟨k,a,b,c⟩ := sing0 (n:=1) (by simp)
  --> k : Space → ℝ;  a : Integrable k volume;  b : ∀ (x : Space), 0 ≤ k x
  --> c : ∀ (x : Space), 1 / ‖x‖ ^ 1 ≤ 1 + k x
  obtain ⟨C,hC⟩ := ss_bd f
  --> C : ℝ;  hC : ∀ (x : Space), ‖f x‖ ≤ C
  have := f.continuous
  --> this : Continuous ⇑f
  have := g.continuous
  --> this : Continuous ⇑g
  refine (((f.integrable (μ:=volume)).norm.mul_prod (g.integrable (μ:=volume)).norm).add ((g.integrable.norm.convolution_integrand (ContinuousLinearMap.mul ℝ ℝ) a).mul_const C)).mono' (Measurable.aestronglyMeasurable (by fun_prop)) (.of_forall fun x => ?_)
  --> x : Space × Space
  --> ⊢ ‖1 / ‖x.1 - x.2‖ * (f x.1 * g x.2)‖ ≤ ((fun z => ‖f z.1‖ * ‖g z.2‖) + fun x => ((ContinuousLinearMap.mul ℝ ℝ) ‖g x.2‖) (k (x.1 - x.2)) * C) x
  rw [norm_mul,norm_mul,norm_of_nonneg (by positivity),Pi.add_apply,ContinuousLinearMap.mul_apply']
  --> ⊢ 1 / ‖x.1 - x.2‖ * (‖f x.1‖ * ‖g x.2‖) ≤ ‖f x.1‖ * ‖g x.2‖ + ‖g x.2‖ * k (x.1 - x.2) * C
  simp only [pow_one] at c
  --> c : ∀ (x : Space), 1 / ‖x‖ ≤ 1 + k x
  have : 1/‖x.1-x.2‖*‖f x.1‖ ≤ ‖f x.1‖+k (x.1-x.2)*C := by nlinarith [b (x.1-x.2),c (x.1-x.2),hC x.1,norm_nonneg (f x.1)]
  nlinarith [norm_nonneg (g x.2)]
def HR (P : Space) (f : SS) := ∫ x, 1/ds x P*(f x*f x)
lemma hH (P) (f : SS) : HI (fun x => 1/ds x P*(f x*f x)) (HR P f) := .of (sing (n:=2) (by simp) (mu f f) P)
lemma ane (P : Space) : ∀ᵐ x : Space, x ≠ P := Measure.ae_ne _ _
lemma hardy (P f) : HR P f ≤ 4*BK f f := by
  have hc := f.continuous
  --> hc : Continuous ⇑f
  have key (e : ℝ) (he : 0<e) : ∫ x, 1/(ds x P+e^2)*(f x*f x) ≤ 4*BK f f := by
    have p (x) : 0<ds x P+e^2 := by have := ds_nn x P; /-> this : 0 ≤ ds x P -/ positivity
    have t : Function.HasTemperateGrowth fun x => (ds x P+e^2)⁻¹ := by
      have h : Function.HasTemperateGrowth fun x : Space => (e^2)⁻¹*(1+‖e⁻¹•(x-P)‖^2)^(-1:ℝ) :=
        (Function.HasTemperateGrowth.const _).mul ((Function.hasTemperateGrowth_one_add_norm_sq_rpow Space (-1)).comp (f:=fun x : Space => e⁻¹•(x-P)) (by fun_prop))
      convert h using 2 with x
      --> x : Space  ⊢ (ds x P + e ^ 2)⁻¹ = (e ^ 2)⁻¹ * (1 + ‖e⁻¹ • (x - P)‖ ^ 2) ^ (-1)
      simp [rpow_neg_one,norm_smul,mul_pow,ds]; field_simp; /-> ⊢ e ^ 2 + ‖x - P‖ ^ 2 = ‖x - P‖ ^ 2 + e ^ 2 -/ ring
    have t2 (k) : Function.HasTemperateGrowth fun x : Space => (x k-P k)*(ds x P+e^2)⁻¹ :=
      ((EuclideanSpace.proj k : Space →L[ℝ] ℝ).hasTemperateGrowth.sub (.const _)).mul t
    let F (k) : SS := SchwartzMap.smulLeftCLM ℝ (fun x : Space => (x k-P k)*(ds x P+e^2)⁻¹) (mu f f)
    have dF (k x) : dd k (F k) x = ((ds x P+e^2)⁻¹-2*(x k-P k)^2*(ds x P+e^2)⁻¹^2)*f x^2+2*(x k-P k)*(ds x P+e^2)⁻¹*f x*dd k f x := by
      refine (dd_ld k _ x).unique ?_
      --> ⊢ HasDerivAt (fun t => (F k) (x + t • ee k)) (… + …) 0
      simp only [F,SchwartzMap.smulLeftCLM_apply_apply (t2 k),mu_ap,smul_eq_mul]
      --> ⊢ HasDerivAt (fun t => ((x + t • ee k).ofLp k - P.ofLp k) * (ds (x + t • ee k) P + e ^ 2)⁻¹ * (f (x + t • ee k) * f (x + t • ee k))) … 0
      exact (((co_ld k x P).fun_mul (((ds_ld k x P).add_const (e^2)).fun_inv (p _).ne')).fun_mul ((dd_ld k f x).fun_mul (dd_ld k f x))).congr_deriv (by simp; /-> ⊢ ((ds x P + e ^ 2)⁻¹ + (x.ofLp k - P.ofLp k) * (-(2 * (x.ofLp k - P.ofLp k)) / (ds x P + e ^ 2) ^ 2)) * (f x * f x) + (x.ofLp k - P.ofLp k) * (ds x P + e ^ 2)⁻¹ * (((dd k) f) x * f x + f x * ((dd k) f) x) = ((ds x P + e ^ 2)⁻¹ - 2 * (x.ofLp k - P.ofLp k) ^ 2 * ((ds x P + e ^ 2) ^ 2)⁻¹) * f x ^ 2 + … -/ ring)
    have H := ((hK f f).mul 4).add ((HI.us fun k => hi_dd k (F k)).mul 2)
    --> H : HI (fun x => 4 * ∑ k, ((dd k) f) x * ((dd k) f) x + 2 * ∑ i, ((dd i) (F i)) x) (4 * (BK f) f + 2 * ∑ i, 0)
    refine (integral_mono_of_nonneg (.of_forall fun x => mul_nonneg (one_div_pos.2 (p x)).le (mul_self_nonneg _)) H.i (.of_forall fun x => ?_)).trans (by rw [H.e]; /-> ⊢ 4 * (BK f) f + 2 * ∑ i, 0 ≤ 4 * (BK f) f -/ simp)
    --> x : Space
    --> ⊢ (fun x => 1 / (ds x P + e ^ 2) * (f x * f x)) x ≤ (fun x => 4 * ∑ k, ((dd k) f) x * ((dd k) f) x + 2 * ∑ i, ((dd i) (F i)) x) x
    simp only [dF,Fin.sum_univ_three,one_div]
    have h := mul_inv_cancel₀ (p x).ne'
    --> h : (ds x P + e ^ 2) * (ds x P + e ^ 2)⁻¹ = 1  ⊢ (long)
    generalize (ds x P+e^2)⁻¹ = u at *
    --> u : ℝ;  h : (ds x P + e ^ 2) * u = 1  ⊢ (long)
    rw [ds_eq] at h
    --> h : ((x.ofLp 0 - P.ofLp 0) ^ 2 + (x.ofLp 1 - P.ofLp 1) ^ 2 + (x.ofLp 2 - P.ofLp 2) ^ 2 + e ^ 2) * u = 1
    --> ⊢ (long)
    have s (k) := sq_nonneg (2*dd k f x+(x k-P k)*u*f x)
    --> s : ∀ (k : Fin 3), 0 ≤ (2 * ((dd k) f) x + (x.ofLp k - P.ofLp k) * u * f x) ^ 2  ⊢ (long)
    linear_combination s 0+s 1+s 2+5*sq_nonneg (e*u*f x)+5*u*f x^2*h
  refine le_of_tendsto (x:=nhdsWithin (0:ℝ) (Set.Ioi 0)) ?_ (eventually_nhdsWithin_of_forall key)
  --> ⊢ Filter.Tendsto (fun x => ∫ (x_1 : Space), 1 / (ds x_1 P + x ^ 2) * (f x_1 * f x_1)) (nhdsWithin 0 (Set.Ioi 0)) (nhds (HR P f))
  refine tendsto_integral_filter_of_dominated_convergence _ (.of_forall fun e => Measurable.aestronglyMeasurable (by unfold ds; fun_prop)) (.of_forall fun e => (ane P).mono fun x hx => ?_) (hH P f).i ((ane P).mono fun x hx => ?_)
  --> e : ℝ;  x : Space;  hx : x ≠ P  ⊢ ‖1 / (ds x P + e ^ 2) * (f x * f x)‖ ≤ 1 / ds x P * (f x * f x)
  · have := ds_pos hx
    --> this : 0 < ds x P
    rw [← sq,norm_of_nonneg (by positivity)]; gcongr; /-> ⊢ ds x P ≤ ds x P + e ^ 2 -/ nlinarith
  --> x : Space;  hx : x ≠ P
  --> ⊢ Filter.Tendsto (fun n => 1 / (ds x P + n ^ 2) * (f x * f x)) (nhdsWithin 0 (Set.Ioi 0)) (nhds (1 / ds x P * (f x * f x)))
  · have := (ds_pos hx).ne'
    --> this : ds x P ≠ 0
    have : ContinuousAt (fun e : ℝ => 1/(ds x P+e^2)*(f x*f x)) 0 := by fun_prop (disch := simpa)
    simpa using this.tendsto.mono_left nhdsWithin_le_nhds
end
section
def cou (p d : ℝ) : ℝ := 2*√(p/π)*∫ t in (0:ℝ)..1, exp (-(p*d)*t^2)
lemma fub {X} [MeasureSpace X] [SFinite (volume : Measure X)] (w r : X → ℝ) (K : X → ℝ → ℝ)
    (hm : Measurable fun p : X × ℝ => K p.1 p.2*w p.1) (h0 : ∀ x t, 0 ≤ K x t) (h : ∀ᵐ x, 0 < r x ∧ ∫ t in Set.Ioi 0, K x t = r x)
    (hi : Integrable fun x => r x*w x) : ∫ x, r x*w x = ∫ t in Set.Ioi 0, ∫ x, K x t*w x := by
  rw [← integral_integral_swap]
  --> ⊢ ∫ (x : X), r x * w x = ∫ (x : X), ∫ (y : ℝ) in Set.Ioi 0, K x y * w x
  · exact integral_congr_ae (h.mono fun x hx => by simp only [integral_mul_const,hx.2])
  --> ⊢ Integrable (Function.uncurry fun x t => K x t * w x) (volume.prod (volume.restrict (Set.Ioi 0)))
  refine (integrable_prod_iff hm.aestronglyMeasurable).2 ⟨h.mono fun x hx => (Integrable.of_integral_ne_zero (f:=K x) (by rw [hx.2]; exact hx.1.ne')).mul_const (w x),hi.norm.congr (h.mono fun x hx => ?_)⟩
  --> x : X;  hx : 0 < r x ∧ ∫ (t : ℝ) in Set.Ioi 0, K x t = r x
  --> ⊢ (fun a => ‖r a * w a‖) x = (fun x => ∫ (y : ℝ) in Set.Ioi 0, ‖K (x, y).1 (x, y).2 * w (x, y).1‖ ∂volume) x
  simp only [norm_mul,norm_of_nonneg (h0 _ _),integral_mul_const,hx.2,norm_of_nonneg hx.1.le]
lemma subst0 (c l : ℝ) (u v : ℝ → ℝ) (h : ∀ t ≥ 0, HasDerivAt u (v t) t) (p : ∀ t > 0, 0 ≤ v t) (hl : Filter.Tendsto u .atTop (nhds l)) :
    ∫ t in Set.Ioi 0, exp (-c*u t^2)*v t = ∫ t in u 0..l, exp (-c*t^2) := by
  have H (x) := ((by fun_prop : Continuous fun t => exp (-c*t^2)).integral_hasStrictDerivAt (u 0) x).hasDerivAt
  --> H : ∀ (x : ℝ), HasDerivAt (fun u_1 => ∫ (x : ℝ) in u 0..u_1, rexp (-c * x ^ 2)) (rexp (-c * x ^ 2)) x
  rw [integral_Ioi_of_hasDerivAt_of_nonneg' (fun t ht => (H _).comp t (h t ht)) (fun t ht => mul_nonneg (exp_pos _).le (p t ht)) ((H l).continuousAt.tendsto.comp hl)]; /-> ⊢ (∫ (x : ℝ) in u 0..l, rexp (-c * x ^ 2)) - ((fun u_1 => ∫ (x : ℝ) in u 0..u_1, rexp (-c * x ^ 2)) ∘ u) 0 = … -/ simp
lemma vol_sq {a} (h : 0<a) : vol a = (√π/√a)^3 := by rw [← sqrt_div pi_pos.le,pow_succ,sq_sqrt (by positivity),vol]
lemma coul {X} [MeasureSpace X] [SFinite (volume : Measure X)] (w r : X → ℝ) (hw : Measurable w) (hr : Measurable r) (h : ∀ᵐ x, 0 < r x)
    (hi : Integrable fun x => 1/r x*w x) {p : ℝ} (hp : 0<p) (S : ℝ) (P Q) (H : ∀ a > 0, ∫ x, exp (-(a*r x^2))*w x = S*ov p P a Q) :
    HI (fun x => 1/r x*w x) (S*vol p*cou p (ds P Q)) := by
  refine ⟨hi,?_⟩
  --> ⊢ ∫ (x : X), 1 / r x * w x = S * vol p * cou p (ds P Q)
  rw [fub w _ (fun x t => 2/√π*exp (-r x^2*t^2)) (by fun_prop) (fun _ _ => by positivity) (h.mono fun x hx => ⟨by positivity,by
    --> x : X;  hx : 0 < r x  ⊢ ∫ (t : ℝ) in Set.Ioi 0, 2 / √π * rexp (-r x ^ 2 * t ^ 2) = 1 / r x
    rw [integral_const_mul,integral_gaussian_Ioi,sqrt_div pi_pos.le,sqrt_sq hx.le]; field_simp⟩) hi]
  --> ⊢ ∫ (t : ℝ) in Set.Ioi 0, ∫ (x : X), 2 / √π * rexp (-r x ^ 2 * t ^ 2) * w x = S * vol p * cou p (ds P Q)
  have := subst0 (p*ds P Q) 1 (fun t => t/√(p+t^2)) (fun t => p/√(p+t^2)^3) (fun t _ => by
    --> t : ℝ;  x✝ : t ≥ 0  ⊢ HasDerivAt (fun t => t / √(p + t ^ 2)) (p / √(p + t ^ 2) ^ 3) t
    have q : 0<p+t^2 := by positivity
    refine ((hasDerivAt_id' t).fun_div (((hasDerivAt_pow 2 t).const_add p).sqrt q.ne') (by positivity)).congr_deriv ?_
    --> ⊢ (1 * √(p + t ^ 2) - t * (↑2 * t ^ (2 - 1) / (2 * √(p + t ^ 2)))) / √(p + t ^ 2) ^ 2 = p / √(p + t ^ 2) ^ 3
    simp; field_simp; rw [sq_sqrt q.le]; ring) (fun _ _ => by positivity) (by
    --> ⊢ Filter.Tendsto (fun t => t / √(p + t ^ 2)) Filter.atTop (nhds 1)
    have : Filter.Tendsto (fun t : ℝ => √(1-p/(p+t^2))) .atTop (nhds √(1-0)) := ((tendsto_const_nhds.div_atTop (Filter.tendsto_atTop_add_const_left _ p (Filter.tendsto_pow_atTop two_ne_zero))).const_sub 1).sqrt
    rw [sub_zero,sqrt_one] at this
    --> this : Filter.Tendsto (fun t => √(1 - p / (p + t ^ 2))) Filter.atTop (nhds 1)
    refine this.congr' ((Filter.eventually_gt_atTop 0).mono fun t ht => ?_)
    --> t : ℝ;  ht : 0 < t  ⊢ √(1 - p / (p + t ^ 2)) = (fun t => t / √(p + t ^ 2)) t
    simp only []
    --> ⊢ √(1 - p / (p + t ^ 2)) = t / √(p + t ^ 2)
    rw [one_sub_div (by positivity),add_sub_cancel_left,sqrt_div (sq_nonneg _),sqrt_sq ht.le])
  --> this : ∫ (t : ℝ) in Set.Ioi 0, rexp (-(p * ds P Q) * (t / √(p + t ^ 2)) ^ 2) * (p / √(p + t ^ 2) ^ 3) = ∫ (t : ℝ) in 0 / √(p + 0 ^ 2)..1, rexp (-(p * ds P Q) * t ^ 2)
  rw [zero_div] at this
  --> this : … = ∫ (t : ℝ) in 0..1, rexp (-(p * ds P Q) * t ^ 2)
  rw [cou,← this,← integral_const_mul,← integral_const_mul]
  --> ⊢ … = ∫ (a : ℝ) in Set.Ioi 0, S * vol p * (2 * √(p / π) * (rexp (-(p * ds P Q) * (a / √(p + a ^ 2)) ^ 2) * (p / √(p + a ^ 2) ^ 3)))
  refine setIntegral_congr_fun measurableSet_Ioi fun t (ht : 0<t) => ?_
  --> t : ℝ;  ht : 0 < t
  --> ⊢ … = S * vol p * (2 * √(p / π) * (rexp (-(p * ds P Q) * (t / √(p + t ^ 2)) ^ 2) * (p / √(p + t ^ 2) ^ 3)))
  have q : 0<p+t^2 := by positivity
  simp only [mul_assoc (2/√π),integral_const_mul,show ∀ x, -r x^2*t^2 = -(t^2*r x^2) from fun x => by ring]
  --> ⊢ 2 / √π * ∫ (a : X), rexp (-(t ^ 2 * r a ^ 2)) * w a = …
  rw [H _ (by positivity),ov,ga,vol_sq q,vol_sq hp,show -(p*ds P Q)*(t/√(p+t^2))^2 = -(hm p (t^2)*ds P Q) by rw [div_pow,sq_sqrt q.le,hm]; ring,sqrt_div hp.le]
  --> ⊢ 2 / √π * (S * (rexp (-(hm p (t ^ 2) * ds P Q)) * (√π / √(p + t ^ 2)) ^ 3)) = S * (√π / √p) ^ 3 * (2 * (√p / √π) * (rexp (-(hm p (t ^ 2) * ds P Q)) * (p / √(p + t ^ 2) ^ 3)))
  field_simp; /-> ⊢ S * √p ^ 2 = S * p -/ rw [sq_sqrt hp.le]
lemma hi_nuc {p} (h : 0<p) (P Q) : HI (fun x => 1/‖x-Q‖*ga p P x) (vol p*cou p (ds P Q)) := by
  simpa using coul (ga p P) (fun x => ‖x-Q‖) (Continuous.measurable (by fun_prop)) (by fun_prop) ((ane Q).mono fun x hx => by simpa [sub_eq_zero]) (by simpa only [gs_ap h] using sing1 (gs p P) Q) h 1 P Q
    fun a ha => ((hi_gg (add_pos h ha) P Q).c (fun x => mul_comm _ _) (one_mul _)).e
def er (p : ℝ) (P : Space) (q : ℝ) (Q : Space) := vol p*vol q*cou (hm p q) (ds P Q)
lemma vol_mul {a b} (h : 0<a) (k : 0<b) : vol a*vol b = vol (a+b)*vol (hm a b) := by
  rw [vol_sq h,vol_sq k,vol_sq (add_pos h k),vol_sq (hm_pos h k),hm,sqrt_div (by positivity),sqrt_mul h.le]; /-> ⊢ (√π / √a) ^ 3 * (√π / √b) ^ 3 = (√π / √(a + b)) ^ 3 * (√π / (√a * √b / √(a + b))) ^ 3 -/ field_simp
lemma hi_eri {p q} (h : 0<p) (k : 0<q) (P Q) : HI (fun x : Space × Space => 1/‖x.1-x.2‖*(ga p P x.1*ga q Q x.2)) (er p P q Q) := by
  rw [er,vol_mul h k]
  --> ⊢ HI (fun x => 1 / ‖x.1 - x.2‖ * (ga p P x.1 * ga q Q x.2)) (vol (p + q) * vol (hm p q) * cou (hm p q) (ds P Q))
  refine coul _ _ (Continuous.measurable (by fun_prop)) (by fun_prop) ?_ (by simpa only [gs_ap h,gs_ap k] using sing2 (gs p P) (gs q Q)) (hm_pos h k) _ P Q fun a ha => ?_
  --> ⊢ ∀ᵐ (x : Space × Space), 0 < ‖x.1 - x.2‖
  · exact (Measure.ae_prod_iff_ae_ae (measurableSet_lt (by fun_prop) (by fun_prop))).2 (.of_forall fun x => (ane x).mono fun y hy => by simpa [sub_eq_zero] using hy.symm)
  --> a : ℝ;  ha : a > 0
  --> ⊢ ∫ (x : Space × Space), rexp (-(a * ‖x.1 - x.2‖ ^ 2)) * (ga p P x.1 * ga q Q x.2) = vol (p + q) * ov (hm p q) P a Q
  refine (integral_prod (fun x : Space × Space => ga a x.2 x.1*(ga p P x.1*ga q Q x.2)) (((hi_ga h P).i.mul_prod (hi_ga k Q).i).bdd_mul (Continuous.aestronglyMeasurable (by fun_prop)) (.of_forall fun x => ga_norm ha.le _ _))).trans ?_
  --> ⊢ ∫ (x : Space) (y : Space), ga a (x, y).2 (x, y).1 * (ga p P (x, y).1 * ga q Q (x, y).2) = vol (p + q) * ov (hm p q) P a Q
  refine (((hi_gg (add_pos h (hm_pos ha k)) P Q).mul (vol (a+q))).c (fun x => (((hi_gg (add_pos ha k) x Q).mul (ga p P x)).c (fun y => by simp only [ga_comm a y]; ring) (by rw [ov]; ring)).e) ?_).e
  --> ⊢ vol (p + q) * ov (hm p q) P a Q = vol (a + q) * ov p P (hm a q) Q
  have : hm (hm p q) a = hm p (hm a q) := by unfold hm; field_simp; /-> ⊢ p * (a + q) + q * a = p * q + (p + q) * a -/ ring
  rw [ov,ov,this,mul_left_comm,mul_left_comm (vol _)]; congr 1
  --> ⊢ vol (p + q) * vol (hm p q + a) = vol (a + q) * vol (p + hm a q)
  simp only [vol]; rw [mul_mul_mul_comm,mul_mul_mul_comm (π/(a+q)),← sqrt_mul (by positivity),← sqrt_mul (by positivity)]
  --> ⊢ π / (p + q) * (π / (hm p q + a)) * √(π / (p + q) * (π / (hm p q + a))) = π / (a + q) * (π / (p + hm a q)) * √(π / (a + q) * (π / (p + hm a q)))
  congr 1; swap; congr 1
  --> ⊢ π / (p + q) * (π / (hm p q + a)) = π / (a + q) * (π / (p + hm a q))
  all_goals unfold hm; field_simp; ring

section
open FourierTransform
def FT : SS →L[ℝ] 𝓢(Space,ℂ) := (SchwartzMap.fourierTransformCLM ℝ).comp (SchwartzMap.postcompCLM Complex.ofRealCLM)
lemma FT_eq (f) : FT f = 𝓕 (f.postcompCLM Complex.ofRealCLM) := rfl
def fp (f g : SS) : SS := SchwartzMap.pairing (innerSL ℝ (E:=ℂ)) (FT f) (FT g)
lemma fp_ap (f g x) : fp f g x = inner ℝ (FT f x) (FT g x) := rfl
lemma planch (f g) : HI (fp f g) (BS f g) := by
  refine ⟨(fp f g).integrable,?_⟩
  --> ⊢ ∫ (x : Space), (fp f g) x = (BS f) g
  have H (f) : HI (fp f f) (BS f f) := ⟨(fp f f).integrable,by
    --> ⊢ ∫ (x : Space), (fp f f) x = (BS f) f
    simp only [fp_ap,real_inner_self_eq_norm_sq,FT_eq,SchwartzMap.integral_norm_sq_fourier,← (hS f f).e]; /-> ⊢ ∫ (x : Space), ‖((SchwartzMap.postcompCLM Complex.ofRealCLM) f) x‖ ^ 2 = ∫ (x : Space), f x * f x -/ simp [sq]⟩
  refine ((((H (f+g)).sub ((H f).add (H g))).mul (1/2)).c (fun x => ?_) (by simp [S_comm g f]; ring)).e
  --> x : Space  ⊢ (fp f g) x = 1 / 2 * ((fp (f + g) (f + g)) x - ((fp f f) x + (fp g g) x))
  simp only [fp_ap,map_add,SchwartzMap.add_apply,real_inner_add_add_self]; /-> ⊢ inner ℝ ((FT f) x) ((FT g) x) = 1 / 2 * (inner ℝ ((FT f) x) ((FT f) x) + 2 * inner ℝ ((FT f) x) ((FT g) x) + inner ℝ ((FT g) x) ((FT g) x) - (inner ℝ ((FT f) x) ((FT f) x) + inner ℝ ((FT g) x) ((FT g) x))) -/ ring
lemma FT_dd (k f x) : FT (dd k f) x = 2*π*Complex.I*x k*FT f x := by
  have : (dd k f).postcompCLM Complex.ofRealCLM = LineDeriv.lineDerivOp (ee k) (f.postcompCLM Complex.ofRealCLM) := by
    ext x; rw [SchwartzMap.lineDerivOp_apply]; /-> ⊢ (… ((dd k) f)) x = lineDeriv ℝ (⇑…) x (ee k) -/ exact ((dd_ld k f x).ofReal_comp.deriv).symm
  rw [FT_eq,this,SchwartzMap.fourier_lineDerivOp_eq,SchwartzMap.smul_apply,SchwartzMap.smulLeftCLM_apply_apply (by fun_prop),FT_eq]
  --> ⊢ (2 * ↑π * Complex.I) • inner ℝ x (ee k) • (𝓕 ((SchwartzMap.postcompCLM Complex.ofRealCLM) f)) x = 2 * ↑π * Complex.I * ↑(x.ofLp k) * (𝓕 ((SchwartzMap.postcompCLM Complex.ofRealCLM) f)) x
  simp [ee,EuclideanSpace.inner_single_right]; /-> ⊢ 2 * ↑π * Complex.I * (↑(x.ofLp k) * …) = … -/ ring
lemma iD (f g) : Integrable fun x : Space => 1/‖x‖^2*fp f g x := by simpa using sing (n:=2) (by simp) (fp f g) 0
def BD : BF := (1/(4*π^2)) • LinearMap.mk₂ ℝ (fun f g => ∫ x : Space, 1/‖x‖^2*fp f g x)
  (fun f g h => by rw [← integral_add (iD _ _) (iD _ _)]; /-> ⊢ ∫ (x : Space), 1 / ‖x‖ ^ 2 * (fp (f + g) h) x = ∫ (a : Space), 1 / ‖a‖ ^ 2 * (fp f h) a + 1 / ‖a‖ ^ 2 * (fp g h) a -/ simp only [fp_ap,map_add,SchwartzMap.add_apply,inner_add_left,mul_add])
  (fun c f g => by rw [← integral_smul]; /-> ⊢ ∫ (x : Space), 1 / ‖x‖ ^ 2 * (fp (c • f) g) x = ∫ (a : Space), c • (1 / ‖a‖ ^ 2 * (fp f g) a) -/ simp only [fp_ap,map_smul,SchwartzMap.smul_apply,real_inner_smul_left,smul_eq_mul,mul_left_comm])
  (fun f g h => by rw [← integral_add (iD _ _) (iD _ _)]; /-> ⊢ ∫ (x : Space), 1 / ‖x‖ ^ 2 * (fp f (g + h)) x = ∫ (a : Space), 1 / ‖a‖ ^ 2 * (fp f g) a + 1 / ‖a‖ ^ 2 * (fp f h) a -/ simp only [fp_ap,map_add,SchwartzMap.add_apply,inner_add_right,mul_add])
  (fun c f g => by rw [← integral_smul]; /-> ⊢ ∫ (x : Space), 1 / ‖x‖ ^ 2 * (fp f (c • g)) x = ∫ (a : Space), c • (1 / ‖a‖ ^ 2 * (fp f g) a) -/ simp only [fp_ap,map_smul,SchwartzMap.smul_apply,real_inner_smul_right,smul_eq_mul,mul_left_comm])
lemma BD_ap (f g) : BD f g = 1/(4*π^2)*∫ x : Space, 1/‖x‖^2*fp f g x := rfl
lemma D_comm (f g) : BD f g = BD g f := by simp only [BD_ap,fp_ap,real_inner_comm]
lemma dual (r q) : 2*BS r q ≤ BK q q+BD r r := by
  rw [BK_ap,BD_ap]
  --> ⊢ 2 * (BS r) q ≤ ∑ k, (BS ((dd k) q)) ((dd k) q) + 1 / (4 * π ^ 2) * ∫ (x : Space), 1 / ‖x‖ ^ 2 * (fp r r) x
  refine ((planch r q).mul 2).ale ((HI.us fun k => planch _ _).add ((HI.of (iD r r)).mul _)) ((ane 0).mono fun x hx => ?_)
  --> x : Space;  hx : x ≠ 0
  --> ⊢ 2 * (fp r q) x ≤ ∑ i, (fp ((dd i) q) ((dd i) q)) x + 1 / (4 * π ^ 2) * (1 / ‖x‖ ^ 2 * (fp r r) x)
  have : ∑ k, fp (dd k q) (dd k q) x = 4*π^2*‖x‖^2*‖FT q x‖^2 := by
    simp only [fp_ap,real_inner_self_eq_norm_sq,FT_dd,Fin.sum_univ_three,nsq]; simp [mul_pow]; /-> ⊢ 2 ^ 2 * π ^ 2 * x.ofLp 0 ^ 2 * ‖(FT q) x‖ ^ 2 + 2 ^ 2 * π ^ 2 * x.ofLp 1 ^ 2 * ‖(FT q) x‖ ^ 2 + 2 ^ 2 * π ^ 2 * x.ofLp 2 ^ 2 * ‖(FT q) x‖ ^ 2 = 4 * π ^ 2 * (x.ofLp 0 ^ 2 + x.ofLp 1 ^ 2 + x.ofLp 2 ^ 2) * ‖(FT q) x‖ ^ 2 -/ ring
  rw [this,fp_ap,fp_ap,real_inner_self_eq_norm_sq]
  --> ⊢ 2 * inner ℝ ((FT r) x) ((FT q) x) ≤ 4 * π ^ 2 * ‖x‖ ^ 2 * ‖(FT q) x‖ ^ 2 + 1 / (4 * π ^ 2) * (1 / ‖x‖ ^ 2 * ‖(FT r) x‖ ^ 2)
  have := norm_pos_iff.2 hx
  --> this : 0 < ‖x‖
  grw [real_inner_le_norm]
  --> ⊢ 2 * (‖(FT r) x‖ * ‖(FT q) x‖) ≤ …
  field_simp
  --> ⊢ 2 * ‖(FT r) x‖ * ‖(FT q) x‖ * 4 * π ^ 2 * ‖x‖ ^ 2 ≤ ‖(FT q) x‖ ^ 2 * 4 ^ 2 * π ^ 4 * ‖x‖ ^ 4 + ‖(FT r) x‖ ^ 2
  nlinarith [sq_nonneg (4*π^2*‖x‖^2*‖FT q x‖-‖FT r x‖)]
lemma cgauss {a : ℝ} (h : 0<a) (w : Space) : ∫ v : Space, Complex.exp (-a*‖v‖^2+(-2*π*Complex.I)*inner ℝ w v) = (vol a*exp (-(π^2/a*‖w‖^2)) : ℝ) := by
  rw [GaussianFourier.integral_cexp_neg_mul_sq_norm_add (by simpa),← vol_rpow h,Complex.ofReal_mul,Complex.ofReal_cpow (by positivity)]
  --> ⊢ (↑π / ↑a) ^ (↑(Module.finrank ℝ Space) / 2) * Complex.exp ((-2 * ↑π * Complex.I) ^ 2 * ↑‖w‖ ^ 2 / (4 * ↑a)) = ↑(π / a) ^ ↑(3 / 2) * ↑(rexp (-(π ^ 2 / a * ‖w‖ ^ 2)))
  congr 1; simp; push_cast; congr 1; simp [mul_pow]; /-> ⊢ -(2 ^ 2 * ↑π ^ 2 * ↑‖w‖ ^ 2) / (4 * ↑a) = -(↑π ^ 2 / ↑a * ↑‖w‖ ^ 2) -/ ring
lemma FT_gs {a} (h : 0<a) (P x) : FT (gs a P) x = (vol a*exp (-(π^2/a*‖x‖^2)) : ℝ)*Complex.exp (-2*π*Complex.I*inner ℝ P x) := by
  rw [FT_eq,SchwartzMap.fourier_coe,Real.fourier_eq',← cgauss h,← integral_mul_const,← integral_add_right_eq_self _ P]
  --> ⊢ ∫ (x_1 : Space), Complex.exp (↑(-2 * π * inner ℝ (x_1 + P) x) * Complex.I) • ((SchwartzMap.postcompCLM Complex.ofRealCLM) (gs a P)) (x_1 + P) ∂volume = ∫ (a_1 : Space), Complex.exp (-↑a * ↑‖a_1‖ ^ 2 + -2 * ↑π * Complex.I * ↑(inner ℝ x a_1)) * …
  congr 1; ext v
  --> v : Space
  --> ⊢ Complex.exp (↑(-2 * π * inner ℝ (v + P) x) * Complex.I) • … (v + P) = Complex.exp (-↑a * ↑‖v‖ ^ 2 + -2 * ↑π * Complex.I * ↑(inner ℝ x v)) * …
  simp [gs_ap h,ga,ds,← Complex.exp_add,inner_add_right,real_inner_comm x]; congr 1; /-> ⊢ -(2 * ↑π * (↑(inner ℝ x v) + ↑(inner ℝ x P)) * Complex.I) + -(↑a * ↑‖v‖ ^ 2) = -(↑a * ↑‖v‖ ^ 2) + -(2 * ↑π * Complex.I * ↑(inner ℝ x v)) + -(2 * ↑π * Complex.I * ↑(inner ℝ x P)) -/ ring
lemma D_gs {a b} (h : 0<a) (k : 0<b) (P Q) : BD (gs a P) (gs b Q) = er a P b Q/(4*π) := by
  have := (fp (gs a P) (gs b Q)).continuous
  --> this : Continuous ⇑(fp (gs a P) (gs b Q))
  rw [BD_ap,fub _ _ (fun x t => exp (-‖x‖^2*t)) (by fun_prop) (fun _ _ => by positivity) ((ane 0).mono fun x hx => by
    --> x : Space;  hx : x ≠ 0  ⊢ 0 < 1 / ‖x‖ ^ 2 ∧ ∫ (t : ℝ) in Set.Ioi 0, rexp (-‖x‖ ^ 2 * t) = 1 / ‖x‖ ^ 2
    have := norm_pos_iff.2 hx
    --> this : 0 < ‖x‖
    refine ⟨by positivity,?_⟩
    --> ⊢ ∫ (t : ℝ) in Set.Ioi 0, rexp (-‖x‖ ^ 2 * t) = 1 / ‖x‖ ^ 2
    rw [integral_exp_mul_Ioi (by nlinarith)]; simp) (iD _ _)]
  --> ⊢ 1 / (4 * π ^ 2) * ∫ (t : ℝ) in Set.Ioi 0, ∫ (x : Space), rexp (-‖x‖ ^ 2 * t) * (fp (gs a P) (gs b Q)) x = er a P b Q / (4 * π)
  have hs : π^2/hm a b = π^2/a+π^2/b := by unfold hm; field_simp; /-> ⊢ a + b = b + a -/ ring
  have mp := hm_pos h k
  --> mp : 0 < hm a b
  rw [er]; generalize hm a b = m at *
  --> m : ℝ;  hs : π ^ 2 / m = π ^ 2 / a + π ^ 2 / b;  mp : 0 < m
  --> ⊢ … = vol a * vol b * cou m (ds P Q) / (4 * π)
  have sp : 0<π^2/m := by positivity
  have e1 : √(π^2/m) = π/√m := by rw [sqrt_div (sq_nonneg _),sqrt_sq pi_pos.le]
  generalize π^2/m = s at *
  --> s : ℝ;  hs : s = π ^ 2 / a + π ^ 2 / b;  sp : 0 < s;  e1 : √s = π / √m
  have := subst0 (m*ds P Q) 0 (fun t => -√s/√(s+t)) (fun t => √s/2/√(s+t)^3) (fun t _ => by
    --> t : ℝ;  x✝ : t ≥ 0  ⊢ HasDerivAt (fun t => -√s / √(s + t)) (√s / 2 / √(s + t) ^ 3) t
    refine ((hasDerivAt_const t (-√s)).fun_div (((hasDerivAt_id' t).const_add s).sqrt (by positivity)) (by positivity)).congr_deriv ?_
    --> ⊢ (0 * √(s + t) - -√s * (1 / (2 * √(s + t)))) / √(s + t) ^ 2 = √s / 2 / √(s + t) ^ 3
    simp; field_simp) (fun _ _ => by positivity) (tendsto_const_nhds.div_atTop (tendsto_sqrt_atTop.comp (Filter.tendsto_atTop_add_const_left _ s Filter.tendsto_id)))
  --> this : ∫ (t : ℝ) in Set.Ioi 0, rexp (-(m * ds P Q) * (-√s / √(s + t)) ^ 2) * (√s / 2 / √(s + t) ^ 3) = ∫ (t : ℝ) in -√s / √(s + 0)..0, rexp (-(m * ds P Q) * t ^ 2)
  have e := intervalIntegral.integral_comp_neg (a:=0) (b:=1) fun t => exp (-(m*ds P Q)*t^2)
  --> e : ∫ (x : ℝ) in 0..1, rexp (-(m * ds P Q) * (-x) ^ 2) = ∫ (x : ℝ) in -1..-0, rexp (-(m * ds P Q) * x ^ 2)
  simp only [neg_sq,neg_zero] at e
  --> e : ∫ (x : ℝ) in 0..1, rexp (-(m * ds P Q) * x ^ 2) = ∫ (x : ℝ) in -1..0, rexp (-(m * ds P Q) * x ^ 2)
  rw [add_zero,neg_div_self (by positivity),← e] at this
  --> this : … = ∫ (x : ℝ) in 0..1, rexp (-(m * ds P Q) * x ^ 2)
  rw [cou,← this]; simp only [← integral_const_mul (μ:=volume.restrict _),← integral_div]
  --> ⊢ ∫ (a_1 : ℝ) in Set.Ioi 0, 1 / (4 * π ^ 2) * ∫ (x : Space), rexp (-‖x‖ ^ 2 * a_1) * (fp (gs a P) (gs b Q)) x = ∫ (a_1 : ℝ) in Set.Ioi 0, vol a * vol b * (2 * √(m / π) * (rexp (-(m * ds P Q) * (-√s / √(s + a_1)) ^ 2) * (√s / 2 / √(s + a_1) ^ 3))) / (4 * π)
  refine setIntegral_congr_fun measurableSet_Ioi fun t (ht : 0<t) => ?_
  --> t : ℝ;  ht : 0 < t
  --> ⊢ 1 / (4 * π ^ 2) * ∫ (x : Space), rexp (-‖x‖ ^ 2 * t) * (fp (gs a P) (gs b Q)) x = vol a * vol b * (2 * √(m / π) * (rexp (-(m * ds P Q) * (-√s / √(s + t)) ^ 2) * (√s / 2 / √(s + t) ^ 3))) / (4 * π)
  have q := add_pos sp ht
  --> q : 0 < s + t
  have I := integral_re (GaussianFourier.integrable_cexp_neg_mul_sq_norm_add (b:=(s+t:ℝ)) (by simpa) (-2*π*Complex.I) (P-Q))
  --> I : ∫ (x : Space), RCLike.re (Complex.exp (-↑(s + t) * ↑‖x‖ ^ 2 + -2 * ↑π * Complex.I * ↑(inner ℝ (P - Q) x))) = RCLike.re (∫ (x : Space), Complex.exp (-↑(s + t) * ↑‖x‖ ^ 2 + -2 * ↑π * Complex.I * ↑(inner ℝ (P - Q) x)))
  rw [cgauss q] at I; simp only [RCLike.re_to_complex,Complex.ofReal_re] at I
  --> I : ∫ (x : Space), ….re = vol (s + t) * rexp (-(π ^ 2 / (s + t) * ‖P - Q‖ ^ 2))
  have E (x) : exp (-‖x‖^2*t)*fp (gs a P) (gs b Q) x = vol a*vol b*(Complex.exp (-(s+t:ℝ)*‖x‖^2+(-2*π*Complex.I)*inner ℝ (P-Q) x)).re := by
    rw [fp_ap,FT_gs h,FT_gs k,real_inner_comm,Complex.inner,← Complex.re_ofReal_mul,← Complex.re_ofReal_mul]; congr 1
    --> ⊢ ↑(rexp (-‖x‖ ^ 2 * t)) * (↑(vol a * rexp (-(π ^ 2 / a * ‖x‖ ^ 2))) * Complex.exp (-2 * ↑π * Complex.I * ↑(inner ℝ P x)) * (starRingEnd ℂ) (↑(vol b * rexp (-(π ^ 2 / b * ‖x‖ ^ 2))) * Complex.exp (-2 * ↑π * Complex.I * ↑(inner ℝ Q x)))) = ↑(vol a * vol b) * Complex.exp …
    simp only [map_mul,Complex.conj_ofReal,← Complex.exp_conj,map_neg,Complex.conj_I,map_ofNat,hs,inner_sub_left]
    --> ⊢ ↑(rexp (-‖x‖ ^ 2 * t)) * (… * (… * Complex.exp (-2 * ↑π * -Complex.I * ↑(inner ℝ Q x)))) = ↑(vol a * vol b) * Complex.exp (-↑(π ^ 2 / a + π ^ 2 / b + t) * ↑‖x‖ ^ 2 + -2 * ↑π * Complex.I * ↑(inner ℝ P x - inner ℝ Q x))
    push_cast
    --> ⊢ Complex.exp (-↑‖x‖ ^ 2 * ↑t) * (↑(vol a) * Complex.exp (-(↑π ^ 2 / ↑a * ↑‖x‖ ^ 2)) * … * (↑(vol b) * Complex.exp (-(↑π ^ 2 / ↑b * ↑‖x‖ ^ 2)) * …)) = ↑(vol a) * ↑(vol b) * Complex.exp (-(↑π ^ 2 / ↑a + ↑π ^ 2 / ↑b + ↑t) * ↑‖x‖ ^ 2 + -2 * ↑π * Complex.I * (↑(inner ℝ P x) - ↑(inner ℝ Q x)))
    rw [show ∀ u a v w b y z : ℂ, u*(a*v*w*(b*y*z)) = a*b*(u*v*w*y*z) by intros; /-> u✝ a✝ v✝ w✝ b✝ y✝ z✝ : ℂ  ⊢ u✝ * (a✝ * v✝ * w✝ * (b✝ * y✝ * z✝)) = a✝ * b✝ * (u✝ * v✝ * w✝ * y✝ * z✝) -/ ring]
    --> ⊢ ↑(vol a) * ↑(vol b) * (Complex.exp (-↑‖x‖ ^ 2 * ↑t) * … * … * … * …) = …
    simp only [← Complex.exp_add]; congr 2; /-> ⊢ -↑‖x‖ ^ 2 * ↑t + -(↑π ^ 2 / ↑a * ↑‖x‖ ^ 2) + -2 * ↑π * Complex.I * ↑(inner ℝ P x) + -(↑π ^ 2 / ↑b * ↑‖x‖ ^ 2) + -2 * ↑π * -Complex.I * ↑(inner ℝ Q x) = … + … -/ ring
  simp only [E,integral_const_mul,I]
  --> ⊢ 1 / (4 * π ^ 2) * (vol a * vol b * (vol (s + t) * rexp (-(π ^ 2 / (s + t) * ‖P - Q‖ ^ 2)))) = …
  rw [show -(m*ds P Q)*(-√s/√(s+t))^2 = -(π^2/(s+t)*‖P-Q‖^2) by rw [div_pow,neg_sq,sq_sqrt q.le,e1,div_pow,sq_sqrt mp.le,ds]; field_simp,vol_sq q,e1,sqrt_div mp.le]
  --> ⊢ 1 / (4 * π ^ 2) * (vol a * vol b * ((√π / √(s + t)) ^ 3 * …)) = vol a * vol b * (2 * (√m / √π) * (rexp (-(π ^ 2 / (s + t) * ‖P - Q‖ ^ 2)) * (π / √m / 2 / √(s + t) ^ 3))) / (4 * π)
  field_simp; rw [show √π^4 = (√π^2)^2 by ring,sq_sqrt pi_pos.le]; /-> ⊢ vol a * vol b * π ^ 2 = π ^ 2 * vol a * vol b -/ ring
end
end
section
@[fun_prop] structure BC {X : Type*} [TopologicalSpace X] (f : X → ℝ) : Prop where
  c : Continuous f
  b : ∃ C, ∀ x, ‖f x‖ ≤ C
section
variable {X Y : Type*} [TopologicalSpace X] [TopologicalSpace Y] {f g : X → ℝ}
@[fun_prop] lemma BC.const (c : ℝ) : BC fun _ : X => c := ⟨continuous_const,_,fun _ => le_rfl⟩
@[fun_prop] lemma BC.add (h : BC f) (k : BC g) : BC fun x => f x+g x := let ⟨_,a⟩ := h.b; let ⟨_,b⟩ := k.b; ⟨h.c.add k.c,_,fun x => norm_add_le_of_le (a x) (b x)⟩
@[fun_prop] lemma BC.sub (h : BC f) (k : BC g) : BC fun x => f x-g x := let ⟨_,a⟩ := h.b; let ⟨_,b⟩ := k.b; ⟨h.c.sub k.c,_,fun x => norm_sub_le_of_le (a x) (b x)⟩
@[fun_prop] lemma BC.mul (h : BC f) (k : BC g) : BC fun x => f x*g x := let ⟨_,a⟩ := h.b; let ⟨_,b⟩ := k.b; ⟨h.c.mul k.c,_,fun x => norm_mul_le_of_le (a x) (b x)⟩
lemma BC.sq (h : BC f) : BC fun x => f x^2 := by simpa only [pow_two] using h.mul h
lemma BC.comp (h : BC f) {u : Y → X} (k : Continuous u) : BC fun y => f (u y) := ⟨h.c.comp k,h.b.imp fun _ a _ => a _⟩
lemma BC.sum {ι} (s : Finset ι) {f : ι → X → ℝ} (h : ∀ i ∈ s, BC (f i)) : BC fun x => ∑ i ∈ s, f i x := …  -- left out, as it's much like another proof
lemma BC.im [MeasurableSpace X] [OpensMeasurableSpace X] {μ : Measure X} (h : BC f) (k : Integrable g μ) : Integrable (fun x => f x*g x) μ :=
  let ⟨_,a⟩ := h.b; k.bdd_mul h.c.aestronglyMeasurable (.of_forall a)
lemma BC.i [MeasurableSpace X] [OpensMeasurableSpace X] {μ : Measure X} [IsFiniteMeasure μ] (h : BC f) : Integrable f μ := by simpa using h.im (integrable_const (μ:=μ) 1)
lemma BC.int [MeasurableSpace Y] [OpensMeasurableSpace Y] [FirstCountableTopology X] (μ : Measure Y) [IsFiniteMeasure μ] {f : X × Y → ℝ} (h : BC f) : BC fun x => ∫ y, f (x,y) ∂μ :=
  let ⟨C,a⟩ := h.b
  ⟨continuous_of_dominated (bound:=fun _ => C) (fun x => (h.c.comp (by fun_prop)).aestronglyMeasurable) (fun x => .of_forall fun y => a _) (integrable_const _) (.of_forall fun y => h.c.comp (by fun_prop)),_,fun x => norm_integral_le_of_norm_le_const (.of_forall fun y => a _)⟩
lemma BC.var [MeasurableSpace X] [OpensMeasurableSpace X] (μ : Measure X) [IsProbabilityMeasure μ] (h : BC f) (c : ℝ) : ∫ x, (f x-c)^2 ∂μ = ∫ x, f x^2 ∂μ-2*c*∫ x, f x ∂μ+c^2 := by
  simp only [sub_sq,mul_right_comm 2 _ c]
  --> ⊢ ∫ (x : X), f x ^ 2 - 2 * c * f x + c ^ 2 ∂μ = ∫ (x : X), f x ^ 2 ∂μ - 2 * c * ∫ (x : X), f x ∂μ + c ^ 2
  rw [integral_add (h.sq.sub ((BC.const _).mul h)).i (by simp),integral_sub h.sq.i (h.i.const_mul _),integral_const_mul]; /-> ⊢ ∫ (a : X), f a ^ 2 ∂μ - 2 * c * ∫ (a : X), f a ∂μ + ∫ (a : X), c ^ 2 ∂μ = … -/ simp
lemma efron [MeasurableSpace X] [BorelSpace X] [MeasurableSpace Y] [BorelSpace Y] [SecondCountableTopology X] [SecondCountableTopology Y]
    (μ : Measure X) (ν : Measure Y) [IsProbabilityMeasure μ] [IsProbabilityMeasure ν] {f A B : X × Y → ℝ} (h : BC f) (a : BC A) (b : BC B)
    (ha : ∀ y, ∫ x, f (x,y)^2 ∂μ ≤ (∫ x, f (x,y) ∂μ)^2+∫ x, A (x,y) ∂μ) (hb : ∀ x, ∫ y, f (x,y)^2 ∂ν ≤ (∫ y, f (x,y) ∂ν)^2+∫ y, B (x,y) ∂ν) :
    ∫ p, f p^2 ∂μ.prod ν ≤ (∫ p, f p ∂μ.prod ν)^2+∫ p, A p+B p ∂μ.prod ν := by
  have u := h.int ν
  --> u : BC fun x => ∫ (y : Y), f (x, y) ∂ν
  have v : BC fun y => ∫ x, f (x,y) ∂μ := (h.comp continuous_swap).int μ
  have w : BC fun p : X × Y => (f p-∫ x, f (x,p.2) ∂μ)^2 := (h.sub (v.comp continuous_snd)).sq
  have h1 : ∫ p, (f p-∫ x, f (x,p.2) ∂μ)^2 ∂μ.prod ν ≤ ∫ p, A p ∂μ.prod ν := by
    rw [integral_prod_symm _ w.i,integral_prod_symm _ a.i]
    --> ⊢ ∫ (y : Y), ∫ (x : X), (f (x, y) - ∫ (x_1 : X), f (x_1, (x, y).2) ∂μ) ^ 2 ∂μ ∂ν ≤ ∫ (y : Y), ∫ (x : X), A (x, y) ∂μ ∂ν
    refine integral_mono w.i.integral_prod_right a.i.integral_prod_right fun y => ?_
    --> y : Y  ⊢ ∫ (x : X), (f (x, y) - ∫ (x_1 : X), f (x_1, (x, y).2) ∂μ) ^ 2 ∂μ ≤ ∫ (x : X), A (x, y) ∂μ
    simp only []; rw [(h.comp (by fun_prop : Continuous fun x : X => (x,y))).var μ]; /-> ⊢ ∫ (x : X), f (x, y) ^ 2 ∂μ - (2 * ∫ (x : X), f (x, y) ∂μ) * ∫ (x : X), f (x, y) ∂μ + (∫ (x : X), f (x, y) ∂μ) ^ 2 ≤ ∫ (x : X), A (x, y) ∂μ -/ linarith [ha y]
  have h2 := integral_mono (μ:=μ) (h.sq.int ν).i (u.sq.add (b.int ν)).i hb
  --> h2 : ∫ (x : X), ∫ (y : Y), f (x, y) ^ 2 ∂ν ∂μ ≤ ∫ (x : X), (∫ (y : Y), f (x, y) ∂ν) ^ 2 + ∫ (y : Y), B (x, y) ∂ν ∂μ
  have h3 : ∫ x, (∫ y, f (x,y) ∂ν-∫ p, f p ∂μ.prod ν)^2 ∂μ ≤ ∫ p, (f p-∫ x, f (x,p.2) ∂μ)^2 ∂μ.prod ν := by
    rw [integral_prod _ w.i]
    --> ⊢ … ≤ ∫ (x : X), ∫ (y : Y), (f (x, y) - ∫ (x_1 : X), f (x_1, (x, y).2) ∂μ) ^ 2 ∂ν ∂μ
    refine integral_mono (u.sub (.const _)).sq.i (w.int ν).i fun x => ?_
    --> x : X
    --> ⊢ (∫ (y : Y), f (x, y) ∂ν - ∫ (p : X × Y), f p ∂μ.prod ν) ^ 2 ≤ ∫ (y : Y), (f (x, y) - ∫ (x_1 : X), f (x_1, (x, y).2) ∂μ) ^ 2 ∂ν
    have s := h.comp (by fun_prop : Continuous fun y : Y => (x,y))
    --> s : BC fun y => f (x, y)
    simp only []; rw [integral_prod_symm _ h.i,← integral_sub s.i v.i]
    --> ⊢ (∫ (a : Y), f (x, a) - ∫ (x : X), f (x, a) ∂μ ∂ν) ^ 2 ≤ ∫ (y : Y), (f (x, y) - ∫ (x : X), f (x, y) ∂μ) ^ 2 ∂ν
    have := le_of_le_of_eq (integral_nonneg fun _ => sq_nonneg _) ((s.sub v).var ν (∫ y, f (x,y)-∫ x, f (x,y) ∂μ ∂ν))
    --> this : 0 ≤ ∫ (x_1 : Y), (f (x, x_1) - ∫ (x : X), f (x, x_1) ∂μ) ^ 2 ∂ν - (2 * ∫ (y : Y), f (x, y) - ∫ (x : X), f (x, y) ∂μ ∂ν) * ∫ (x_1 : Y), f (x, x_1) - ∫ (x : X), f (x, x_1) ∂μ ∂ν + (∫ (y : Y), f (x, y) - ∫ (x : X), f (x, y) ∂μ ∂ν) ^ 2
    linarith
  rw [u.var μ,← integral_prod _ h.i] at h3
  --> h3 : ∫ (x : X), (∫ (y : Y), f (x, y) ∂ν) ^ 2 ∂μ - (2 * ∫ (p : X × Y), f p ∂μ.prod ν) * ∫ (z : X × Y), f z ∂μ.prod ν + (∫ (p : X × Y), f p ∂μ.prod ν) ^ 2 ≤ …
  rw [integral_add u.sq.i (b.int ν).i] at h2
  --> h2 : … ≤ ∫ (a : X), (∫ (y : Y), f (a, y) ∂ν) ^ 2 ∂μ + ∫ (a : X), ∫ (y : Y), B (a, y) ∂ν ∂μ
  rw [integral_add a.i b.i,integral_prod _ b.i,integral_prod _ h.sq.i]; /-> ⊢ ∫ (x : X), ∫ (y : Y), f (x, y) ^ 2 ∂ν ∂μ ≤ (∫ (p : X × Y), f p ∂μ.prod ν) ^ 2 + (∫ (a : X × Y), A a ∂μ.prod ν + ∫ (x : X), ∫ (y : Y), B (x, y) ∂ν ∂μ) -/ linarith
end
lemma bc_ss (f : SS) : BC f := ⟨f.continuous,ss_bd f⟩
lemma bc_ga {a} (h : 0 ≤ a) (P) : BC (ga a P) := ⟨by fun_prop,1,ga_norm h P⟩
lemma poin0 {a : ℝ} (ha : 0<a) {f g : ℝ → ℝ} (hf : BC f) (hg : BC g) (d : ∀ x, HasDerivAt f (g x) x) (z : f 0 = 0) :
    0 ≤ ∫ x, (g x^2-2*a*f x^2)*exp (-a*x^2) := by
  have I := (hg.sq.sub ((BC.const (2*a)).mul hf.sq)).im (integrable_exp_neg_mul_sq ha)
  --> I : Integrable (fun x => (g x ^ 2 - 2 * a * f x ^ 2) * rexp (-a * x ^ 2)) volume
  have c := hf.c
  --> c : Continuous f
  have c' := hg.c
  --> c' : Continuous g
  have H (x) := ((by fun_prop : Continuous fun x => (g x^2-2*a*f x^2)*exp (-a*x^2)).integral_hasStrictDerivAt 0 x).hasDerivAt
  --> H : ∀ (x : ℝ), HasDerivAt (fun u => ∫ (x : ℝ) in 0..u, (g x ^ 2 - 2 * a * f x ^ 2) * rexp (-a * x ^ 2)) ((g x ^ 2 - 2 * a * f x ^ 2) * rexp (-a * x ^ 2)) x
  have D (x) : ∃ s, f x = s*x ∧ HasDerivAt (fun x => f x^2/x) (2*s*g x-s^2) x := by
    by_cases h : x=0
    --> h : x = 0
    · subst h; refine ⟨g 0,by simpa,?_⟩
      --> ⊢ HasDerivAt (fun x => f x ^ 2 / x) (2 * g 0 * g 0 - g 0 ^ 2) 0
      rw [hasDerivAt_iff_tendsto_slope]
      --> ⊢ Filter.Tendsto (slope (fun x => f x ^ 2 / x) 0) (nhdsWithin 0 {0}ᶜ) (nhds (2 * g 0 * g 0 - g 0 ^ 2))
      convert (hasDerivAt_iff_tendsto_slope.1 (d 0)).pow 2 using 2
      --> ⊢ slope (fun x => f x ^ 2 / x) 0 x✝ = slope f 0 x✝ ^ 2
      · simp [slope,z]; /-> ⊢ x✝⁻¹ * (f x✝ ^ 2 / x✝) = (x✝⁻¹ * f x✝) ^ 2 -/ ring
      --> ⊢ 2 * g 0 * g 0 - g 0 ^ 2 = g 0 ^ 2
      · ring
    --> h : ¬x = 0
    · exact ⟨f x/x,by field_simp,(((d x).fun_pow 2).fun_div (hasDerivAt_id' x) h).congr_deriv (by simp; /-> ⊢ (2 * f x * g x * x - f x ^ 2) / x ^ 2 = 2 * (f x / x) * g x - (f x / x) ^ 2 -/ field_simp)⟩
  choose s h1 h2 using D
  --> s : ℝ → ℝ;  h1 : ∀ (x : ℝ), f x = s x * x
  --> h2 : ∀ (x : ℝ), HasDerivAt (fun x => f x ^ 2 / x) (2 * s x * g x - s x ^ 2) x
  have M := monotone_of_hasDerivAt_nonneg (fun x => (H x).fun_sub ((h2 x).fun_mul ((hasDerivAt_pow 2 x).const_mul (-a)).exp)) (fun x => by
    --> x : ℝ
    --> ⊢ 0 x ≤ … - ((2 * s x * g x - s x ^ 2) * rexp (-a * x ^ 2) + f x ^ 2 / x * (rexp (-a * x ^ 2) * (-a * (↑2 * x ^ (2 - 1)))))
    have : f x^2/x = s x^2*x := by rw [h1]; /-> ⊢ (s x * x) ^ 2 / x = s x ^ 2 * x -/ field_simp
    simp only [this]; rw [h1]; norm_num; /-> ⊢ (2 * s x * g x - s x ^ 2) * rexp (-(a * x ^ 2)) ≤ (g x ^ 2 - 2 * a * (s x * x) ^ 2) * rexp (-(a * x ^ 2)) + s x ^ 2 * x * (rexp (-(a * x ^ 2)) * (a * (2 * x))) -/ nlinarith [mul_nonneg (sq_nonneg (g x-s x)) (exp_pos (-(a*x^2))).le])
  --> M : Monotone fun i => (∫ (x : ℝ) in 0..i, (g x ^ 2 - 2 * a * f x ^ 2) * rexp (-a * x ^ 2)) - f i ^ 2 / i * rexp (-a * i ^ 2)
  refine ge_of_tendsto (intervalIntegral_tendsto_integral I Filter.tendsto_neg_atTop_atBot Filter.tendsto_id) ((Filter.eventually_gt_atTop 0).mono fun R hR => ?_)
  --> R : ℝ;  hR : 0 < R  ⊢ 0 ≤ ∫ (x : ℝ) in -R..id R, (g x ^ 2 - 2 * a * f x ^ 2) * rexp (-a * x ^ 2)
  have := M (by linarith : -R ≤ R)
  --> this : (fun i => (∫ (x : ℝ) in 0..i, (g x ^ 2 - 2 * a * f x ^ 2) * rexp (-a * x ^ 2)) - f i ^ 2 / i * rexp (-a * i ^ 2)) (-R) ≤ (fun i => (∫ (x : ℝ) in 0..i, (g x ^ 2 - 2 * a * f x ^ 2) * rexp (-a * x ^ 2)) - f i ^ 2 / i * rexp (-a * i ^ 2)) R
  simp only [div_neg,id] at this ⊢
  --> this : (∫ (x : ℝ) in 0..-R, …) - -(f (-R) ^ 2 / R) * rexp (-a * (-R) ^ 2) ≤ (∫ (x : ℝ) in 0..R, …) - f R ^ 2 / R * rexp (-a * R ^ 2)
  --> ⊢ 0 ≤ ∫ (x : ℝ) in -R..R, (g x ^ 2 - 2 * a * f x ^ 2) * rexp (-a * x ^ 2)
  rw [← intervalIntegral.integral_interval_sub_left (a:=0) I.intervalIntegrable I.intervalIntegrable]
  --> ⊢ 0 ≤ (∫ (x : ℝ) in 0..R, …) - ∫ (x : ℝ) in 0..-R, (g x ^ 2 - 2 * a * f x ^ 2) * rexp (-a * x ^ 2)
  linarith [show 0 ≤ f R^2/R*exp (-a*R^2)+f (-R)^2/R*exp (-a*(-R)^2) by positivity]
def gpd (a x : ℝ) := exp (-a*x^2)/√(π/a)
lemma pdf_nn (a x) : 0 ≤ gpd a x := by unfold gpd; positivity
def gm (a : ℝ) : Measure ℝ := volume.withDensity fun x => .ofReal (gpd a x)
lemma gm_int (a) (f : ℝ → ℝ) : ∫ x, f x ∂gm a = ∫ x, gpd a x*f x := by
  rw [gm,integral_withDensity_eq_integral_toReal_smul (by unfold gpd; fun_prop) (by simp)]; /-> ⊢ ∫ (x : ℝ), (ENNReal.ofReal (gpd a x)).toReal • f x ∂volume = ∫ (x : ℝ), gpd a x * f x -/ simp [pdf_nn]
lemma gm_prob {a} (h : 0<a) : IsProbabilityMeasure (gm a) := by
  have := gm_int a fun _ => 1
  simp only [mul_one,gpd,integral_div,integral_gaussian] at this
  rw [div_self (by positivity)] at this
  exact ⟨by simpa [Measure.real,ENNReal.toReal_eq_one_iff] using this⟩
lemma poin1 {a : ℝ} (ha : 0<a) {f g : ℝ → ℝ} (hf : BC f) (hg : BC g) (d : ∀ x, HasDerivAt f (g x) x) :
    ∫ x, f x^2 ∂gm a ≤ (∫ x, f x ∂gm a)^2+∫ x, 1/(2*a)*g x^2 ∂gm a := by
  have := gm_prob ha
  --> this : IsProbabilityMeasure (gm a)
  have b := hf.sub (.const (f 0))
  --> b : BC fun x => f x - f 0
  have : 0 ≤ ∫ x, 1/(2*a)*g x^2-(f x-f 0)^2 ∂gm a := by
    refine (div_nonneg (poin0 ha b hg (fun x => (d x).sub_const _) (by simp)) (by positivity : 0 ≤ 2*a*√(π/a))).trans_eq ?_
    --> ⊢ (∫ (x : ℝ), (g x ^ 2 - 2 * a * (f x - f 0) ^ 2) * rexp (-a * x ^ 2)) / (2 * a * √(π / a)) = …
    rw [gm_int,← integral_div]; congr 1; ext x; unfold gpd; /-> x : ℝ  ⊢ … / (2 * a * √(π / a)) = rexp (-a * x ^ 2) / √(π / a) * (1 / (2 * a) * g x ^ 2 - (f x - f 0) ^ 2) -/ field_simp
  rw [integral_sub (hg.sq.i.const_mul _) b.sq.i,hf.var (gm a)] at this
  --> this : 0 ≤ ∫ (a_1 : ℝ), 1 / (2 * a) * g a_1 ^ 2 ∂gm a - (∫ (x : ℝ), f x ^ 2 ∂gm a - 2 * f 0 * ∫ (x : ℝ), f x ∂gm a + f 0 ^ 2)
  nlinarith [sq_nonneg (∫ x, f x ∂gm a-f 0)]
lemma poin {a} (h : 0<a) (P) (f : SS) : 2*a*(BS (gs a P) (mu f f)-BS (gs a P) f^2/vol a) ≤ BS (gs a P) (∑ k, mu (dd k f) (dd k f)) := by
  have := gm_prob h
  --> this : IsProbabilityMeasure (gm a)
  let T (p : ℝ × ℝ × ℝ) : Space := P+p.1•ee 0+p.2.1•ee 1+p.2.2•ee 2
  have cT : Continuous T := by fun_prop
  have I (g : SS) : ∫ p, g (T p) ∂(gm a).prod ((gm a).prod (gm a)) = BS (gs a P) g/vol a := by
    have m : Measurable (gpd a) := by unfold gpd; /-> ⊢ Measurable fun x => rexp (-a * x ^ 2) / √(π / a) -/ fun_prop
    rw [gm,prod_withDensity (by fun_prop) (by fun_prop),prod_withDensity (by fun_prop) (by fun_prop),integral_withDensity_eq_integral_toReal_smul (by fun_prop) (.of_forall fun _ => by finiteness)]
    --> ⊢ ∫ (x : ℝ × ℝ × ℝ), (ENNReal.ofReal (gpd a x.1) * (ENNReal.ofReal (gpd a x.2.1) * ENNReal.ofReal (gpd a x.2.2))).toReal • g (T x) ∂volume.prod (volume.prod volume) = (BS (gs a P)) g / vol a
    let e : Space ≃ᵐ ℝ × ℝ × ℝ := (MeasurableEquiv.toLp 2 _).symm.trans ((MeasurableEquiv.piFinSuccAbove (fun _ => ℝ) 0).trans ((MeasurableEquiv.refl ℝ).prodCongr .finTwoArrow))
    have me : MeasurePreserving e volume (volume.prod (volume.prod volume)) := (((MeasurePreserving.id volume).prod (volume_preserving_finTwoArrow ℝ)).comp (volume_preserving_piFinSuccAbove (fun _ : Fin 3 => ℝ) 0)).comp (PiLp.volume_preserving_ofLp _)
    rw [← me.integral_comp',← (hS _ _).e,← integral_div]
    --> ⊢ ∫ (x : Space), (ENNReal.ofReal (gpd a (e x).1) * (ENNReal.ofReal (gpd a (e x).2.1) * ENNReal.ofReal (gpd a (e x).2.2))).toReal • g (T (e x)) = ∫ (a_1 : Space), (gs a P) a_1 * g a_1 / vol a
    conv_rhs => rw [← integral_add_left_eq_self _ P]
    --> ⊢ … = ∫ (x : Space), (gs a P) (P + x) * g (P + x) / vol a ∂volume
    congr 1; ext x
    --> x : Space
    --> ⊢ (ENNReal.ofReal (gpd a (e x).1) * (ENNReal.ofReal (gpd a (e x).2.1) * ENNReal.ofReal (gpd a (e x).2.2))).toReal • g (T (e x)) = (gs a P) (P + x) * g (P + x) / vol a
    rw [show e x = (x 0,x 1,x 2) from rfl,show T (x 0,x 1,x 2) = P+x by ext i; /-> i : Fin 3  ⊢ (T (x.ofLp 0, x.ofLp 1, x.ofLp 2)).ofLp i = (P + x).ofLp i -/ fin_cases i <;> simp [T,ee]]
    --> ⊢ (ENNReal.ofReal (gpd a (x.ofLp 0, x.ofLp 1, x.ofLp 2).1) * (ENNReal.ofReal (gpd a (x.ofLp 0, x.ofLp 1, x.ofLp 2).2.1) * ENNReal.ofReal (gpd a (x.ofLp 0, x.ofLp 1, x.ofLp 2).2.2))).toReal • g (P + x) = …
    simp [pdf_nn,gs_ap h,ga,ds_eq,vol_sq h]; simp only [gpd,mul_add,neg_add,exp_add,neg_mul,sqrt_div pi_pos.le]; /-> ⊢ rexp (-(a * x.ofLp 0 ^ 2)) / (√π / √a) * (rexp (-(a * x.ofLp 1 ^ 2)) / (√π / √a) * (rexp (-(a * x.ofLp 2 ^ 2)) / (√π / √a))) * g (P + x) = rexp (-(a * x.ofLp 0 ^ 2)) * rexp (-(a * x.ofLp 1 ^ 2)) * rexp (-(a * x.ofLp 2 ^ 2)) * g (P + x) / (√π / √a) ^ 3 -/ field_simp
  have b (g : SS) := (bc_ss g).comp cT
  --> b : ∀ (g : SS), BC fun y => g (T y)
  have B (k) := (BC.const (1/(2*a))).mul (b (dd k f)).sq
  --> B : ∀ (k : Fin 3), BC fun x => 1 / (2 * a) * ((dd k) f) (T x) ^ 2
  have L (k) (u : ℝ → Space) (hu : ∀ t, HasDerivAt u (ee k) t) := 
    have c : Continuous u := continuous_iff_continuousAt.2 fun t => (hu t).continuousAt
    poin1 h ((bc_ss f).comp c) ((bc_ss (dd k f)).comp c) fun t => f.differentiableAt.hasFDerivAt.comp_hasDerivAt t (hu t)
  --> L : ∀ (k : Fin 3) (u : ℝ → Space), (∀ (t : ℝ), HasDerivAt u (ee k) t) → ∫ (x : ℝ), f (u x) ^ 2 ∂gm a ≤ (∫ (x : ℝ), f (u x) ∂gm a) ^ 2 + ∫ (x : ℝ), 1 / (2 * a) * ((dd k) f) (u x) ^ 2 ∂gm a
  have l (k t) : HasDerivAt (fun t : ℝ => t•ee k) (ee k) t := by simpa using (hasDerivAt_id' t).smul_const (ee k)
  have E := efron (gm a) ((gm a).prod (gm a)) (b f) (B 0) ((B 1).add (B 2)) (fun y => L 0 (fun t => T (t,y)) (by simpa [T] using l 0)) fun x =>
    have c : Continuous fun y : ℝ × ℝ => (x,y) := by fun_prop
    efron _ _ ((b f).comp c) ((B 1).comp c) ((B 2).comp c) (fun y => L 1 (fun t => T (x,t,y)) (by simpa [T] using l 1)) (fun y => L 2 (fun t => T (x,y,t)) (by simpa [T] using l 2))
  --> E : ∫ (p : ℝ × ℝ × ℝ), f (T p) ^ 2 ∂(gm a).prod ((gm a).prod (gm a)) ≤ (∫ (p : ℝ × ℝ × ℝ), f (T p) ∂(gm a).prod ((gm a).prod (gm a))) ^ 2 + ∫ (p : ℝ × ℝ × ℝ), 1 / (2 * a) * ((dd 0) f) (T p) ^ 2 + (1 / (2 * a) * ((dd 1) f) (T p) ^ 2 + 1 / (2 * a) * ((dd 2) f) (T p) ^ 2) ∂(gm a).prod ((gm a).prod (gm a))
  have i1 := I (mu f f)
  --> i1 : ∫ (p : ℝ × ℝ × ℝ), ((mu f) f) (T p) ∂(gm a).prod ((gm a).prod (gm a)) = (BS (gs a P)) ((mu f) f) / vol a
  have i2 := I (∑ k, mu (dd k f) (dd k f))
  --> i2 : ∫ (p : ℝ × ℝ × ℝ), (∑ k, (mu ((dd k) f)) ((dd k) f)) (T p) ∂(gm a).prod ((gm a).prod (gm a)) = (BS (gs a P)) (∑ k, (mu ((dd k) f)) ((dd k) f)) / vol a
  simp only [ss_sum,mu_ap,← sq,Fin.sum_univ_three (M:=ℝ),add_assoc] at i1 i2
  --> i1 : ∫ (p : ℝ × ℝ × ℝ), f (T p) ^ 2 ∂(gm a).prod ((gm a).prod (gm a)) = (BS (gs a P)) ((mu f) f) / vol a
  --> i2 : ∫ (p : ℝ × ℝ × ℝ), ((dd 0) f) (T p) ^ 2 + (((dd 1) f) (T p) ^ 2 + ((dd 2) f) (T p) ^ 2) ∂(gm a).prod ((gm a).prod (gm a)) = …
  simp only [← mul_add,integral_const_mul,i1,i2,I] at E
  --> E : (BS (gs a P)) ((mu f) f) / vol a ≤ ((BS (gs a P)) f / vol a) ^ 2 + 1 / (2 * a) * ((BS (gs a P)) (∑ k, (mu ((dd k) f)) ((dd k) f)) / vol a)
  have := vol_pos h
  --> this : 0 < vol a
  field_simp at E ⊢; /-> E : (BS (gs a P)) ((mu f) f) * vol a * 2 * a ≤ (BS (gs a P)) f ^ 2 * 2 * a + vol a * …  ⊢ 2 * a * ((BS (gs a P)) ((mu f) f) * vol a - (BS (gs a P)) f ^ 2) ≤ vol a * … -/ linarith
end
section
open Function
abbrev XN (n : ℕ) := Fin n → Space
lemma HI.prod {X Y} [MeasureSpace X] [MeasureSpace Y] [SigmaFinite (volume : Measure X)] [SigmaFinite (volume : Measure Y)] {f : X → ℝ} {g : Y → ℝ} {u v} (h : HI f u) (k : HI g v) : HI (fun p : X × Y => f p.1*g p.2) (u*v) :=
  ⟨h.i.mul_prod k.i,by rw [← h.e,← k.e]; exact integral_prod_mul f g⟩
lemma HI.mp {X Y} [MeasureSpace X] [MeasureSpace Y] {f : Y → ℝ} {u} (h : HI f u) {e : X → Y} (m : MeasurePreserving e) : HI (fun x => f (e x)) u :=
  ⟨m.integrable_comp_of_integrable h.i,by rw [← h.e,← integral_map m.aemeasurable (by rw [m.map_eq]; exact h.i.1),m.map_eq]⟩
lemma prod0 {n} {h : Fin n → Space → ℝ} {I : Fin n → ℝ} (H : ∀ k, HI (h k) (I k)) : HI (fun x : XN n => ∏ k, h k (x k)) (∏ k, I k) :=
  ⟨Integrable.fintype_prod fun k => (H k).i,by rw [integral_fintype_prod_volume_eq_prod]; /-> ⊢ ∏ i, ∫ (x : Space), h i x = ∏ k, I k -/ simp [(H _).e]⟩
lemma prod1 {n} {h : Fin n → Space → ℝ} {I : Fin n → ℝ} (H : ∀ k, HI (h k) (I k)) (i) {w : Space → ℝ} {W} (hw : HI w W) :
    HI (fun x : XN n => w (x i)*∏ k ∈ univ.erase i, h k (x k)) (W*∏ k ∈ univ.erase i, I k) := by
  refine (prod0 (h:=update h i w) (I:=update I i W) fun k => by by_cases e : k=i <;> simp [*]).c (fun x => ?_) ?_ <;>
  · rw [← mul_prod_erase univ _ (mem_univ i),update_self]; congr 1; exact prod_congr rfl fun k hk => by simp [ne_of_mem_erase hk]
lemma prod2 {n} {h : Fin (n+2) → Space → ℝ} {I : Fin (n+2) → ℝ} (H : ∀ k, HI (h k) (I k)) {i j} (ne : j ≠ i) {W} (hw : HI (fun p : Space × Space => 1/‖p.1-p.2‖*(h i p.1*h j p.2)) W) :
    HI (fun x : XN (n+2) => 1/‖x i-x j‖*∏ k, h k (x k)) (W*∏ k, if k=i ∨ k=j then 1 else I k) := by
  obtain ⟨j,rfl⟩ := Fin.exists_succAbove_eq ne
  --> j : Fin (n + 1);  ne : i.succAbove j ≠ i
  --> hw : HI (fun p => 1 / ‖p.1 - p.2‖ * (h i p.1 * h (i.succAbove j) p.2)) W
  --> ⊢ HI (fun x => 1 / ‖x i - x (i.succAbove j)‖ * ∏ k, h k (x k)) (W * ∏ k, if k = i ∨ k = i.succAbove j then 1 else I k)
  have m := (volume_preserving_prodAssoc.symm _).comp (((MeasurePreserving.id (volume : Measure Space)).prod (volume_preserving_piFinSuccAbove (fun _ => Space) j)).comp (volume_preserving_piFinSuccAbove (fun _ => Space) i))
  --> m : MeasurePreserving (⇑MeasurableEquiv.prodAssoc.symm ∘ Prod.map id ⇑(MeasurableEquiv.piFinSuccAbove (fun x => Space) j) ∘ ⇑(MeasurableEquiv.piFinSuccAbove (fun x => Space) i)) volume volume
  refine ((hw.prod (prod0 fun k => H (i.succAbove (j.succAbove k)))).mp m).c (fun x => ?_) ?_ <;> rw [Fin.prod_univ_succAbove _ i,Fin.prod_univ_succAbove _ j]
  --> x : Fin (n + 1 + 1) → Space  ⊢ (long)
  · simp only [mul_assoc]; rfl
  --> ⊢ W * ((if i = i ∨ i = i.succAbove j then 1 else I i) * ((if i.succAbove j = i ∨ i.succAbove j = i.succAbove j then 1 else I (i.succAbove j)) * ∏ i_1, if i.succAbove (j.succAbove i_1) = i ∨ i.succAbove (j.succAbove i_1) = i.succAbove j then 1 else I (i.succAbove (j.succAbove i_1)))) = W * ∏ k, I (i.succAbove (j.succAbove k))
  · simp
abbrev LI {n} (V : XN n → ℝ) := LocallyIntegrable V
lemma li_of {n} {V : XN n → ℝ} (h : Integrable fun x => V x*∏ k, ga 1 0 (x k)) : LI V := by
  have p (x : XN n) : ∏ k, ga 1 0 (x k) ≠ 0 := (prod_pos fun _ _ => ga_pos ..).ne'
  refine locallyIntegrable_iff.2 fun K hK => ?_
  --> K : Set (XN n);  hK : IsCompact K  ⊢ IntegrableOn V K volume
  have c : Continuous fun x : XN n => ∏ k, ga 1 0 (x k) := by fun_prop
  exact (h.integrableOn.mul_continuousOn (c.inv₀ p).continuousOn hK).congr (.of_forall fun x => mul_inv_cancel_right₀ (p x) _)
lemma li_nuc {n} (i : Fin n) (P) : LI fun x => 1/‖x i-P‖ := li_of
  ((prod1 (fun _ => hi_ga one_pos 0) i (hi_nuc one_pos 0 P)).c (fun x => by rw [← mul_prod_erase univ _ (mem_univ i),mul_assoc]) rfl).i
lemma li_ee {i j : Fin 18} (h : j ≠ i) : LI fun x => 1/‖x i-x j‖ := li_of (prod2 (n:=16) (fun _ => hi_ga one_pos 0) h (hi_eri one_pos one_pos 0 0)).i
def dn {n} (i : Fin n) (k : Fin 3) (f : XN n → ℝ) (x : XN n) := fderiv ℝ f x (Pi.single i (ee k))
def kin {n} (i : Fin n) (f : XN n → ℝ) (x) := 1/2*∑ k, dn i k f x^2
lemma dn_ld {n} {f : XN n → ℝ} (h : ContDiff ℝ (⊤:ℕ∞) f) (i k x) : HasDerivAt (fun t : ℝ => f (update x i (x i+t•ee k))) (dn i k f x) 0 := by
  have e (t : ℝ) : update x i (x i+t•ee k) = x+t•(Pi.single i (ee k) : XN n) := by funext j; /-> j : Fin n  ⊢ update x i (x i + t • ee k) j = (x + t • Pi.single i (ee k)) j -/ by_cases e : j=i <;> simp [e]
  simp only [e]; /-> ⊢ HasDerivAt (fun t => f (x + t • Pi.single i (ee k))) (dn i k f x) 0 -/ exact (h.differentiable (by simp) x).hasFDerivAt.hasLineDerivAt _
lemma dn_cont {n} {f : XN n → ℝ} (h : ContDiff ℝ (⊤:ℕ∞) f) (i k) : Continuous (dn i k f) := (h.continuous_fderiv (by simp)).clm_apply continuous_const
lemma kinetic_eq {n} (f : XN n → ℝ) (x) : kinetic (fun _ => 1) f x = ∑ i, kin i f x := by simp only [kinetic,kin,dn,ee,mul_sum]; /-> ⊢ ∑ x_1, ∑ x_2, (fderiv ℝ f x) (Pi.single x_1 (EuclideanSpace.single x_2 1)) ^ 2 / (2 * 1) = ∑ i, ∑ i_1, 1 / 2 * (fderiv ℝ f x) (Pi.single i (EuclideanSpace.single i_1 1)) ^ 2 -/ sring
structure TF {n} (f : XN n → ℝ) : Prop where
  s : ContDiff ℝ (⊤:ℕ∞) f
  c : HasCompactSupport f
lemma csq {n} {f : XN n → ℝ} (h : HasCompactSupport f) : HasCompactSupport fun x => f x^2 := h.comp_left (g:=fun x => x^2) (by simp)
lemma TF.ik {n} {f : XN n → ℝ} (h : TF f) (i) : Integrable (kin i f) :=
  (integrable_finset_sum _ fun k _ => ((dn_cont h.s i k).pow 2).integrable_of_hasCompactSupport (csq (h.c.fderiv_apply ℝ _))).const_mul _
lemma TF.iv {n} {f V : XN n → ℝ} (h : TF f) (k : LI V) : Integrable fun x => V x*f x^2 := k.integrable_smul_right_of_hasCompactSupport (h.s.continuous.pow 2) (csq h.c)
lemma TF.i {n} {f : XN n → ℝ} (h : TF f) : Integrable fun x => f x^2 := by simpa using h.iv (locallyIntegrable_const 1)
lemma slice (i : Fin 9) {F : XN 9 → ℝ} {u} (h : HI F u) (H : ∀ x, 0 ≤ ∫ y, F (update x i y)) : 0 ≤ u := by
  have := h.mp ((volume_preserving_piFinSuccAbove (fun _ => Space) i).symm _)
  --> this : HI (fun x => F ((MeasurableEquiv.piFinSuccAbove (fun x => Space) i).symm x)) u
  rw [← this.e,Measure.volume_eq_prod,integral_prod_symm _ this.i]
  --> ⊢ 0 ≤ ∫ (y : Fin 8 → Space) (x : Space), F ((MeasurableEquiv.piFinSuccAbove (fun x => Space) i).symm (x, y))
  refine integral_nonneg fun r => ?_
  --> r : Fin 8 → Space
  --> ⊢ 0 r ≤ ∫ (x : Space), F ((MeasurableEquiv.piFinSuccAbove (fun x => Space) i).symm (x, r))
  have := H (i.insertNth 0 r)
  --> this : 0 ≤ ∫ (y : Space), F (update (i.insertNth 0 r) i y)
  simp only [Fin.update_insertNth] at this; /-> this : 0 ≤ ∫ (y : Space), F (i.insertNth y r) -/ exact this
def Gd (v : Space → ℝ) := BC v ∧ Integrable v
def TF.sl {f : XN 9 → ℝ} (h : TF f) (i : Fin 9) (x : XN 9) : SS := (h.c.comp_isClosedEmbedding (isClosedEmbedding_update x i)).toSchwartzMap (h.s.comp (contDiff_update _ x i))
lemma TF.sl_ap {f : XN 9 → ℝ} (h : TF f) (i x y) : h.sl i x y = f (update x i y) := rfl
def pj (v : Space → ℝ) (i : Fin 9) (f : XN 9 → ℝ) (x : XN 9) := v (x i)*∫ y, v y*f (update x i y)
lemma TF.bc {n} {f : XN n → ℝ} (h : TF f) : BC f := ⟨h.s.continuous,h.s.continuous.bounded_above_of_compact_support h.c⟩
lemma pj_ok {v f} (g : Gd v) (h : TF f) (i) : BC (pj v i f) ∧ Integrable (pj v i f) := by
  obtain ⟨C,hC⟩ := h.bc.b
  --> C : ℝ;  hC : ∀ (x : XN 9), ‖f x‖ ≤ C
  have := h.s.continuous
  --> this : Continuous f
  have := g.1.c
  --> this : Continuous v
  have b (x y) : ‖v y*f (update x i y)‖ ≤ ‖v y‖*C := by rw [norm_mul]; gcongr; /-> ⊢ ‖f (update x i y)‖ ≤ C -/ apply hC
  refine ⟨(g.1.comp (continuous_apply i)).mul ⟨continuous_of_dominated (fun x => Continuous.aestronglyMeasurable (by fun_prop)) (fun x => .of_forall (b x)) (g.2.norm.mul_const C) (.of_forall fun y => by fun_prop),_,fun x => norm_integral_le_of_norm_le (g.2.norm.mul_const C) (.of_forall (b x))⟩,?_⟩
  --> ⊢ Integrable (pj v i f) volume
  have m := volume_preserving_piFinSuccAbove (fun _ => Space) i
  --> m : MeasurePreserving (⇑(MeasurableEquiv.piFinSuccAbove (fun x => Space) i)) volume volume
  have := ((HI.of ((g.1.comp (continuous_apply i)).im (h.s.continuous.integrable_of_hasCompactSupport h.c))).mp (m.symm _)).i.integral_prod_right
  --> this : Integrable (fun y => ∫ (x : Space), v ((MeasurableEquiv.piFinSuccAbove (fun x => Space) i).symm (x, y) i) * f ((MeasurableEquiv.piFinSuccAbove (fun x => Space) i).symm (x, y))) volume
  refine ((((HI.of g.2).prod (.of this)).mp m).c (fun x => ?_) rfl).i
  --> x : Fin (8 + 1) → Space
  --> ⊢ pj v i f x = v ((MeasurableEquiv.piFinSuccAbove (fun x => Space) i) x).1 * ∫ (x_1 : Space), v ((MeasurableEquiv.piFinSuccAbove (fun x => Space) i).symm (x_1, ((MeasurableEquiv.piFinSuccAbove (fun x => Space) i) x).2) i) * f ((MeasurableEquiv.piFinSuccAbove (fun x => Space) i).symm (x_1, ((MeasurableEquiv.piFinSuccAbove (fun x => Space) i) x).2))
  simp [pj,MeasurableEquiv.piFinSuccAbove,Fin.insertNthEquiv]
lemma pj_sl {v f} (g : Gd v) (h : TF f) (i x) : HI (fun y => f (update x i y)*pj v i f (update x i y)) ((∫ y, v y*h.sl i x y)^2) :=
  ((HI.of (g.1.im (h.sl i x).integrable)).mul (∫ y, v y*h.sl i x y)).c (fun y => by simp [pj,TF.sl_ap]; ring) (sq _)
def Anti (f : XN 9 → ℝ) := ∀ i j, i ≠ j → ∀ x, f (x ∘ Equiv.swap i j) = -f x
lemma bessel {v f} (g : Gd v) (h : TF f) (an : Anti f) : ∑ i, ∫ x, f x*pj v i f x ≤ (∫ y, v y*v y)*∫ x, f x^2 := by
  have p := pj_ok g h
  --> p : ∀ (i : Fin 9), BC (pj v i f) ∧ Integrable (pj v i f) volume
  have A (i) := HI.of (h.bc.im (p i).2)
  --> A : ∀ (i : Fin 9), HI (fun x => f x * pj v i f x) (∫ (x : XN 9), f x * pj v i f x)
  have B (i j) := HI.of ((p i).1.im (p j).2)
  --> B : ∀ (i j : Fin 9), HI (fun x => pj v i f x * pj v j f x) (∫ (x : XN 9), pj v i f x * pj v j f x)
  have vv := HI.of (g.1.im g.2)
  --> vv : HI (fun x => v x * v x) (∫ (x : Space), v x * v x)
  generalize ∫ y, v y*v y = N at *
  --> N : ℝ;  vv : HI (fun x => v x * v x) N
  --> ⊢ ∑ i, ∫ (x : XN 9), f x * pj v i f x ≤ N * ∫ (x : XN 9), f x ^ 2
  have o (i j) : ∫ x, pj v i f x*pj v j f x ≤ if i=j then N*∫ x, f x*pj v i f x else 0 := by
    split_ifs with e
    --> e : i = j  ⊢ ∫ (x : XN 9), pj v i f x * pj v j f x ≤ N * ∫ (x : XN 9), f x * pj v i f x
    · subst e
      --> ⊢ ∫ (x : XN 9), pj v i f x * pj v i f x ≤ N * ∫ (x : XN 9), f x * pj v i f x
      refine sub_nonneg.1 (slice i (((A i).mul N).sub (B i i)) fun x => ?_)
      --> x : Fin 9 → Space
      --> ⊢ 0 ≤ ∫ (y : Space), N * (f (update x i y) * pj v i f (update x i y)) - pj v i f (update x i y) * pj v i f (update x i y)
      exact ((((pj_sl g h i x).mul N).sub (vv.mul ((∫ y, v y*h.sl i x y)^2))).c (fun y => by simp [pj,TF.sl_ap]; ring) (by ring)).e.ge
    --> e : ¬i = j  ⊢ ∫ (x : XN 9), pj v i f x * pj v j f x ≤ 0
    have := slice j ((B i j).mul (-1)) fun x => by
      --> x : Fin 9 → Space  ⊢ 0 ≤ ∫ (y : Space), -1 * (pj v i f (update x j y) * pj v j f (update x j y))
      let F (y z) := f (update (update x j y) i z)*(v y*v z)
      have s := integral_integral_swap (f:=F) ((h.bc.comp (u:=fun p : Space × Space => update (update x j p.1) i p.2) (by fun_prop)).im (g.2.mul_prod g.2))
      --> s : ∫ (x : Space), ∫ (y : Space), F x y ∂volume ∂volume = ∫ (y : Space), ∫ (x : Space), F x y ∂volume ∂volume
      have a (y z) : F y z = -F z y := by
        simp only [F]; rw [← neg_mul,← an i j e,mul_comm (v y)]; congr 2; funext k
        --> k : Fin 9  ⊢ update (update x j y) i z k = (update (update x j z) i y ∘ ⇑(Equiv.swap i j)) k
        simp only [comp,update_apply,Equiv.swap_apply_def]; /-> ⊢ (if k = i then z else if k = j then y else x k) = if (if k = i then j else if k = j then i else k) = i then y else if (if k = i then j else if k = j then i else k) = j then z else x (if k = i then j else if k = j then i else k) -/ grind
      have z : ∫ y, ∫ z, F y z = 0 := by
        conv_rhs at s => enter [2,y,2,z]; rw [a]
        --> s : ∫ (x : Space), ∫ (y : Space), F x y ∂volume ∂volume = ∫ (y : Space), ∫ (z : Space), -F y z ∂volume ∂volume
        simp only [integral_neg] at s; /-> s : ∫ (x : Space), ∫ (y : Space), F x y ∂volume ∂volume = -∫ (x : Space), ∫ (y : Space), F x y ∂volume ∂volume -/ linarith
      have this (y) : -1*(pj v i f (update x j y)*pj v j f (update x j y)) = (-v (x i)*∫ z, v z*f (update x j z))*∫ z, F y z := by
        simp only [F,mul_comm (f _),mul_assoc,integral_const_mul]; simp [pj,e]; /-> ⊢ (v (x i) * ∫ (y_1 : Space), v y_1 * f (update (update x j y) i y_1)) * (v y * ∫ (y : Space), v y * f (update x j y)) = v (x i) * ((∫ (y : Space), v y * f (update x j y)) * (v y * ∫ (a : Space), v a * f (update (update x j y) i a))) -/ ring
      simp only [this,integral_const_mul,z,mul_zero,le_refl]
    --> this : 0 ≤ -1 * ∫ (x : XN 9), pj v i f x * pj v j f x
    linarith
  have o2 := sum_le_sum (s:=univ) fun i _ => sum_le_sum (s:=univ) fun j _ => o i j
  --> o2 : ∑ i, ∑ i_1, ∫ (x : XN 9), pj v i f x * pj v i_1 f x ≤ ∑ i, ∑ i_1, if i = i_1 then N * ∫ (x : XN 9), f x * pj v i f x else 0
  simp only [sum_ite_eq,mem_univ,if_true,← mul_sum] at o2
  --> o2 : ∑ i, ∑ i_1, ∫ (x : XN 9), pj v i f x * pj v i_1 f x ≤ N * ∑ i, ∫ (x : XN 9), f x * pj v i f x
  have q (t : ℝ) := ((((HI.of h.i).mul (t^2)).sub ((HI.us A).mul (2*t))).add (HI.us fun i => HI.us (B i))).nn fun x => by
    --> t : ℝ;  x : XN 9
    --> ⊢ 0 ≤ t ^ 2 * f x ^ 2 - 2 * t * ∑ i, f x * pj v i f x + ∑ i, ∑ i_1, pj v i f x * pj v i_1 f x
    simp only [← mul_sum,← sum_mul]; /-> ⊢ 0 ≤ t ^ 2 * f x ^ 2 - 2 * t * (f x * ∑ i, pj v i f x) + (∑ i, pj v i f x) * ∑ i, pj v i f x -/ nlinarith [sq_nonneg (t*f x-∑ i, pj v i f x)]
  --> q : ∀ (t : ℝ), 0 ≤ ((t ^ 2 * ∫ (x : XN 9), f x ^ 2) - 2 * t * ∑ i, ∫ (x : XN 9), f x * pj v i f x) + ∑ i, ∑ i_1, ∫ (x : XN 9), pj v i f x * pj v i_1 f x
  have n0 := mul_nonneg (vv.nn fun _ => mul_self_nonneg _) ((HI.of h.i).nn fun _ => sq_nonneg _)
  --> n0 : 0 ≤ N * ∫ (x : XN 9), f x ^ 2
  generalize ∑ i, ∫ x, f x*pj v i f x = S at *
  --> S : ℝ;  o2 : ∑ i, ∑ i_1, ∫ (x : XN 9), pj v i f x * pj v i_1 f x ≤ N * S
  --> q : ∀ (t : ℝ), 0 ≤ (t ^ 2 * ∫ (x : XN 9), f x ^ 2) - 2 * t * S + …  ⊢ S ≤ N * ∫ (x : XN 9), f x ^ 2
  have := discrim_le_zero (a:=∫ x, f x^2) (b:=-2*S) (c:=N*S) fun t => by linarith [q t]
  --> this : discrim (∫ (x : XN 9), f x ^ 2) (-2 * S) (N * S) ≤ 0
  unfold discrim at this; by_contra! c; /-> this : (-2 * S) ^ 2 - (4 * ∫ (x : XN 9), f x ^ 2) * (N * S) ≤ 0;  c : N * ∫ (x : XN 9), f x ^ 2 < S  ⊢ False -/ nlinarith
def OB (V : Space → ℝ) (e : ℝ) := ∃ (ι : Type) (_ : Fintype ι) (v : ι → Space → ℝ) (κ : ℝ), (∀ a, Gd (v a)) ∧ e ≤ -9*κ-∑ a, ∫ y, v a y*v a y ∧
  ∀ f : SS, ∃ u, HI (fun x => V x*(f x*f x)) u ∧ 0 ≤ 1/2*BK f f+u+κ*BS f f+∑ a, (∫ y, v a y*f y)^2
lemma half {V e f} (o : OB V e) (l : ∀ i : Fin 9, LI fun x => V (x i)) (h : TF f) (an : Anti f) : 0 ≤ ∫ x, ∑ i, kin i f x+(∑ i, V (x i)-e)*f x^2 := by
  obtain ⟨ι,_,v,κ,g,he,H⟩ := o
  --> ι : Type;  w✝ : Fintype ι;  v : ι → Space → ℝ;  κ : ℝ;  g : ∀ (a : ι), Gd (v a)
  --> he : e ≤ -9 * κ - ∑ a, ∫ (y : Space), v a y * v a y
  --> H : ∀ (f : SS), ∃ u, HI (fun x => V x * (f x * f x)) u ∧ 0 ≤ 1 / 2 * (BK f) f + u + κ * (BS f) f + ∑ a, (∫ (y : Space), v a y * f y) ^ 2
  have a (i) := (HI.of (h.ik i)).add (.of (h.iv (l i)))
  --> a : ∀ (i : Fin 9), HI (fun x => kin i f x + V (x i) * f x ^ 2) ((∫ (x : XN 9), kin i f x) + ∫ (x : XN 9), V (x i) * f x ^ 2)
  rw [(((HI.us a).sub ((HI.of h.i).mul e)).c (fun x => by simp only [sum_add_distrib,sub_mul,sum_mul]; ring) rfl).e]
  --> ⊢ 0 ≤ ∑ i, ((∫ (x : XN 9), kin i f x) + ∫ (x : XN 9), V (x i) * f x ^ 2) - e * ∫ (x : XN 9), f x ^ 2
  have b (i) := slice i (((a i).add ((HI.of h.i).mul κ)).add (HI.us fun c => .of (h.bc.im (pj_ok (g c) h i).2))) fun x => by
    --> i : Fin 9;  x : Fin 9 → Space
    --> ⊢ 0 ≤ ∫ (y : Space), kin i f (update x i y) + V (update x i y i) * f (update x i y) ^ 2 + κ * f (update x i y) ^ 2 + ∑ i_1, f (update x i y) * pj (v i_1) i f (update x i y)
    obtain ⟨u,h1,h2⟩ := H (h.sl i x)
    --> u : ℝ;  h1 : HI (fun x_1 => V x_1 * ((h.sl i x) x_1 * (h.sl i x) x_1)) u
    --> h2 : 0 ≤ 1 / 2 * (BK (h.sl i x)) (h.sl i x) + u + κ * (BS (h.sl i x)) (h.sl i x) + ∑ a, (∫ (y : Space), v a y * (h.sl i x) y) ^ 2
    refine h2.trans (((((hK _ _).mul _).add h1).add ((hS _ _).mul κ)).add (HI.us fun c => pj_sl (g c) h i x) |>.c (fun y => ?_) rfl).e.ge
    --> y : Space
    --> ⊢ … = 1 / 2 * ∑ k, ((dd k) (h.sl i x)) y * ((dd k) (h.sl i x)) y + V y * ((h.sl i x) y * (h.sl i x) y) + κ * ((h.sl i x) y * (h.sl i x) y) + ∑ i_1, f (update x i y) * pj (v i_1) i f (update x i y)
    have this (k) : dd k (h.sl i x) y = dn i k f (update x i y) := (dd_ld ..).unique (by simpa [TF.sl_ap] using dn_ld h.s i k (update x i y))
    simp [this,kin,TF.sl_ap,sq]
  --> b : ∀ (i : Fin 9), 0 ≤ (((∫ (x : XN 9), kin i f x) + ∫ (x : XN 9), V (x i) * f x ^ 2) + κ * ∫ (x : XN 9), f x ^ 2) + ∑ i_1, ∫ (x : XN 9), f x * pj (v i_1) i f x
  have b := sum_nonneg (s:=univ) fun i _ => b i
  --> b : 0 ≤ ∑ i, (… + …)
  have c := sum_le_sum (s:=univ) fun c _ => bessel (g c) h an
  --> c : ∑ i, ∑ i_1, ∫ (x : XN 9), f x * pj (v i) i_1 f x ≤ ∑ i, (∫ (y : Space), v i y * v i y) * ∫ (x : XN 9), f x ^ 2
  rw [sum_comm,← sum_mul] at c
  --> c : ∑ y, ∑ x, ∫ (x_1 : XN 9), f x_1 * pj (v x) y f x_1 ≤ (∑ i, ∫ (y : Space), v i y * v i y) * ∫ (x : XN 9), f x ^ 2
  simp only [sum_add_distrib,sum_const,card_univ,Fintype.card_fin,nsmul_eq_mul] at b ⊢
  --> b : 0 ≤ ((∑ x, ∫ (x_1 : XN 9), kin x f x_1) + ∑ x, ∫ (x_1 : XN 9), V (x_1 x) * f x_1 ^ 2) + ↑9 * (κ * ∫ (x : XN 9), f x ^ 2) + ∑ x, ∑ i, ∫ (x_1 : XN 9), f x_1 * pj (v i) x f x_1
  --> ⊢ 0 ≤ ((∑ x, ∫ (x_1 : XN 9), kin x f x_1) + ∑ x, ∫ (x_1 : XN 9), V (x_1 x) * f x_1 ^ 2) - e * ∫ (x : XN 9), f x ^ 2
  push_cast at b
  --> b : 0 ≤ … + 9 * (κ * ∫ (x : XN 9), f x ^ 2) + …
  nlinarith [(HI.of h.i).nn fun _ => sq_nonneg _]
def QQ (V : Space → ℝ) (W : XN 9 → Space → ℝ) (e : XN 9 → ℝ) (x y : XN 9) := ∑ i, (V (x i)+W y (x i))-e y
section
variable {V : Space → ℝ} {W : XN 9 → Space → ℝ} {e : XN 9 → ℝ} (l : ∀ n (i : Fin n), LI fun x => V (x i)) (cw : Continuous fun p : XN 9 × Space => W p.1 p.2) (ce : Continuous e)
  (o : ∀ y, OB (fun x => V x+W y x) (e y)) {f : XN 18 → ℝ} (h : TF f) (p : Pauli 9 f)
include l cw ce o h p
lemma half2 (s : Fin 9 ⊕ Fin 9 ≃ Fin 18) (hs : ∀ i j, (s (.inl i)).val<9 ↔ (s (.inl j)).val<9) :
    ∃ u ≥ 0, HI (fun x => ∑ i, kin (s (.inl i)) f x+QQ V W e (fun i => x (s (.inl i))) (fun i => x (s (.inr i)))*f x^2) u := by
  have L : LI fun x : XN 18 => QQ V W e (fun i => x (s (.inl i))) (fun i => x (s (.inr i))) :=
    (locallyIntegrable_finset_sum _ fun i _ => (l _ _).add (cw.comp (f:=fun x : XN 18 => (fun i => x (s (.inr i)),x (s (.inl i)))) (by fun_prop)).locallyIntegrable).sub (Continuous.locallyIntegrable (by fun_prop))
  have I := (HI.us fun i => HI.of (h.ik (s (.inl i)))).add (.of (h.iv L))
  --> I : HI (fun x => ∑ i, kin (s (Sum.inl i)) f x + (QQ V W e (fun i => x (s (Sum.inl i))) fun i => x (s (Sum.inr i))) * f x ^ 2) ((∑ i, ∫ (x : XN 18), kin (s (Sum.inl i)) f x) + ∫ (x : XN 18), (QQ V W e (fun i => x (s (Sum.inl i))) fun i => x (s (Sum.inr i))) * f x ^ 2)
  refine ⟨_,?_,I⟩
  --> ⊢ (∑ i, ∫ (x : XN 18), kin (s (Sum.inl i)) f x) + ∫ (x : XN 18), … ≥ 0
  let J (x y : XN 9) : XN 18 := fun i => Sum.elim x y (s.symm i)
  have j1 (x y i) : J x y (s i) = Sum.elim x y i := by simp [J]
  have m : MeasurePreserving fun p : XN 9 × XN 9 => J p.1 p.2 := by
    exact ((volume_measurePreserving_piCongrLeft (fun _ => Space) s.symm).symm _).comp (volume_measurePreserving_sumPiEquivProdPi_symm (fun _ : Fin 9 ⊕ Fin 9 => Space))
  have I := I.mp m
  --> I : HI (fun x => ∑ i, kin (s (Sum.inl i)) f (J x.1 x.2) + (QQ V W e (fun i => J x.1 x.2 (s (Sum.inl i))) fun i => J x.1 x.2 (s (Sum.inr i))) * f (J x.1 x.2) ^ 2) …
  rw [← I.e,Measure.volume_eq_prod,integral_prod_symm _ I.i]
  --> ⊢ ∫ (y : XN 9) (x : XN 9), ∑ i, kin (s (Sum.inl i)) f (J (x, y).1 (x, y).2) + (QQ V W e (fun i => J (x, y).1 (x, y).2 (s (Sum.inl i))) fun i => J (x, y).1 (x, y).2 (s (Sum.inr i))) * f (J (x, y).1 (x, y).2) ^ 2 ≥ 0
  refine integral_nonneg fun y => ?_
  --> y : XN 9  ⊢ 0 y ≤ ∫ (x : XN 9), …
  have sj : ContDiff ℝ (⊤:ℕ∞) (J · y) := contDiff_pi.2 fun i => by simp only [J]; /-> i : Fin 18  ⊢ ContDiff ℝ ↑⊤ fun x => Sum.elim x y (s.symm i) -/ cases s.symm i <;> simp <;> fun_prop
  have t : TF fun x => f (J x y) := ⟨h.s.comp sj,h.c.comp_isClosedEmbedding (LeftInverse.isClosedEmbedding (f:=fun (x : XN 18) i => x (s (.inl i))) (fun x => by simp [j1]) (by fun_prop) sj.continuous)⟩
  have u (x i z) : J (update x i z) y = update (J x y) (s (.inl i)) z := by
    funext k; /-> k : Fin 18  ⊢ J (update x i z) y k = update (J x y) (s (Sum.inl i)) z k -/ obtain ⟨k|k,rfl⟩ := s.surjective k <;> simp [j1,update_apply]
  have d (i k x) : dn i k (fun x => f (J x y)) x = dn (s (.inl i)) k f (J x y) := (dn_ld t.s ..).unique (by simpa [u,j1] using dn_ld h.s (s (.inl i)) k (J x y))
  have := half (o y) (fun i => (l _ i).add (cw.comp (f:=fun x : XN 9 => (y,x i)) (by fun_prop)).locallyIntegrable) t fun i j ne x => by
    --> i j : Fin 9;  ne : i ≠ j;  x : Fin 9 → Space  ⊢ f (J (x ∘ ⇑(Equiv.swap i j)) y) = -f (J x y)
    rw [← p _ _ (by simpa) (hs i j)]; /-> ⊢ f (J (x ∘ ⇑(Equiv.swap i j)) y) = f (J x y ∘ ⇑(Equiv.swap (s (Sum.inl i)) (s (Sum.inl j)))) -/ simp only [Equiv.comp_swap_eq_update,u,j1,Sum.elim_inl]
  --> this : 0 ≤ ∫ (x : XN 9), ∑ i, kin i (fun x => f (J x y)) x + (∑ i, (V (x i) + W y (x i)) - e y) * f (J x y) ^ 2
  simpa only [kin,d,QQ,j1,Sum.elim_inl,Sum.elim_inr,Pi.zero_apply] using this
def xu (x : XN 18) : XN 9 := fun i => x (Fin.castAdd 9 i)
def xd (x : XN 18) : XN 9 := fun i => x (Fin.natAdd 9 i)
lemma whole : ∃ u ≥ 0, HI (fun x => ∑ i, kin i f x+(QQ V W e (xu x) (xd x)+QQ V W e (xd x) (xu x))*f x^2) u := by
  obtain ⟨u,a,b⟩ := half2 l cw ce o h p (finSumFinEquiv (m:=9) (n:=9)) (by decide)
  --> u : ℝ;  a : u ≥ 0
  --> b : HI (fun x => ∑ i, kin (finSumFinEquiv (Sum.inl i)) f x + (QQ V W e (fun i => x (finSumFinEquiv (Sum.inl i))) fun i => x (finSumFinEquiv (Sum.inr i))) * f x ^ 2) u
  obtain ⟨v,c,d⟩ := half2 l cw ce o h p ((Equiv.sumComm _ _).trans (finSumFinEquiv (m:=9) (n:=9))) (by decide)
  --> v : ℝ;  c : v ≥ 0
  --> d : HI (fun x => ∑ i, kin (((Equiv.sumComm (Fin 9) (Fin 9)).trans finSumFinEquiv) (Sum.inl i)) f x + (QQ V W e (fun i => x (((Equiv.sumComm (Fin 9) (Fin 9)).trans finSumFinEquiv) (Sum.inl i))) fun i => x (((Equiv.sumComm (Fin 9) (Fin 9)).trans finSumFinEquiv) (Sum.inr i))) * f x ^ 2) v
  refine ⟨_,add_nonneg a c,(b.add d).c (fun x => ?_) rfl⟩
  --> x : XN 18  ⊢ (long)
  rw [Fin.sum_univ_add (a:=9) (b:=9),add_mul,add_add_add_comm]; rfl
end
lemma ae_inj : ∀ᵐ x : XN 18, ∀ i j, i ≠ j → x i ≠ x j := by
  simp only [ae_all_iff]; intro i j h
  have := Measure.addHaar_submodule (volume : Measure (XN 18)) (LinearMap.eqLocus (LinearMap.proj i : XN 18 →ₗ[ℝ] Space) (LinearMap.proj j)) fun e => by
    have := Submodule.eq_top_iff'.1 e (Pi.single j (ee 0))
    simp [h] at this
    simpa [ee] using congrArg (fun x : Space => x 0) this
  exact measure_eq_zero_iff_ae_notMem.1 this
lemma core1 {W : Space → ℝ} (b : BC W) (p : ∀ x, 0 ≤ W x) (c : SS) (n : BS c c = 1) {Λ m w1 w2 : ℝ} (hD : 0<Λ-m)
    (h1 : HI (fun x => W x*(c x*c x)) w1) (h2 : HI (fun x => W x*W x*(c x*c x)) w2) :
    ∃ v, Gd v ∧ ∫ y, v y*v y ≤ Λ+m^2/(Λ-m)-((1+2*m/(Λ-m))*w1-w2/(Λ-m)) ∧ ∀ f : SS, Λ*BS c f^2 ≤ (∫ x, W x*(f x*f x))+(∫ y, v y*f y)^2 := by
  obtain ⟨d,d0,rfl⟩ : ∃ d > 0, Λ = d^2+m := ⟨_,sqrt_pos.2 hD,by rw [sq_sqrt hD.le]; /-> ⊢ Λ = Λ - m + m -/ ring⟩
  --> ⊢ ∃ v, Gd v ∧ ∫ (y : Space), v y * v y ≤ d ^ 2 + m + m ^ 2 / (d ^ 2 + m - m) - ((1 + 2 * m / (d ^ 2 + m - m)) * w1 - w2 / (d ^ 2 + m - m)) ∧ ∀ (f : SS), (d ^ 2 + m) * (BS c) f ^ 2 ≤ …
  let A := d^2+(m+w1)/2
  have B := (BC.const (1/d)).mul ((BC.const A).sub b)
  --> B : BC fun x => 1 / d * (A - W x)
  refine ⟨fun x => 1/d*(A-W x)*c x,⟨B.mul (bc_ss c),B.im c.integrable⟩,?_,fun f => ?_⟩
  --> ⊢ ∫ (y : Space), (fun x => 1 / d * (A - W x) * c x) y * (fun x => 1 / d * (A - W x) * c x) y ≤ …
  · rw [((((((hS c c).mul (A^2)).sub (h1.mul (2*A))).add h2).mul (1/d^2)).c (fun x => by ring) rfl).e,n,add_sub_cancel_right]
    --> ⊢ 1 / d ^ 2 * (A ^ 2 * 1 - 2 * A * w1 + w2) ≤ d ^ 2 + m + m ^ 2 / d ^ 2 - ((1 + 2 * m / d ^ 2) * w1 - w2 / d ^ 2)
    simp only [A]; field_simp; /-> ⊢ (d ^ 2 * 2 + (m + w1)) * (d ^ 2 * 2 + (m + w1) - w1 * 2 ^ 2) + 2 ^ 2 * w2 ≤ 2 ^ 2 * (d ^ 2 * (d ^ 2 + m) + m ^ 2 - (w1 * (d ^ 2 + m * 2) - w2)) -/ nlinarith [sq_nonneg (w1-m)]
  --> f : SS
  --> ⊢ (d ^ 2 + m) * (BS c) f ^ 2 ≤ (∫ (x : Space), W x * (f x * f x)) + (∫ (y : Space), (fun x => 1 / d * (A - W x) * c x) y * f y) ^ 2
  have β := HI.of (b.im (iss c f))
  --> β : HI (fun x => W x * (c x * f x)) (∫ (x : Space), W x * (c x * f x))
  generalize ∫ x, W x*(c x*f x) = β' at β
  --> β' : ℝ;  β : HI (fun x => W x * (c x * f x)) β'
  have := (((HI.of (b.im (iss f f))).sub (β.mul (2*BS c f))).add (h1.mul (BS c f^2))).nn fun x => by nlinarith [mul_nonneg (p x) (sq_nonneg (f x-BS c f*c x))]
  --> this : 0 ≤ (∫ (x : Space), W x * (f x * f x)) - 2 * (BS c) f * β' + (BS c) f ^ 2 * w1
  rw [(((((hS c f).mul A).sub β).mul (1/d)).c (g:=fun y => 1/d*(A-W y)*c y*f y) (fun x => by ring) rfl).e]
  --> ⊢ (d ^ 2 + m) * (BS c) f ^ 2 ≤ (∫ (x : Space), W x * (f x * f x)) + (1 / d * (A * (BS c) f - β')) ^ 2
  have e : d*(1/d*(A*BS c f-β')) = A*BS c f-β' := by field_simp
  generalize 1/d*(A*BS c f-β') = z at *
  --> z : ℝ;  e : d * z = A * (BS c) f - β'
  --> ⊢ (d ^ 2 + m) * (BS c) f ^ 2 ≤ (∫ (x : Space), W x * (f x * f x)) + z ^ 2
  simp only [A] at e
  --> e : d * z = (d ^ 2 + (m + w1) / 2) * (BS c) f - β'
  linear_combination this+sq_nonneg (z-d*BS c f)-2*BS c f*e
end
section
open Function Equiv
lemma cutoff {f V : XN 18 → ℝ} (s : ContDiff ℝ (⊤:ℕ∞) f) (p : Pauli 9 f) {N K U E : ℝ} (hN : HI (fun x => f x^2) N) (n0 : 0<N)
    (ik : ∀ i k, Integrable fun x => dn i k f x^2) (hK : HI (fun x => ∑ i, kin i f x) K) (hU : HI (fun x => V x*f x^2) U) (lt : K+U<E*N) :
    ∃ g, TF g ∧ Pauli 9 g ∧ ∫ x, g x^2 = 1 ∧ ∫ x, ∑ i, kin i g x+V x*g x^2 < E := by
  let b0 : ContDiffBump (0:Space) := ⟨1,2,by norm_num,by norm_num⟩
  obtain ⟨b,tb,b1,bs⟩ : ∃ b : XN 18 → ℝ, TF b ∧ b 0 = 1 ∧ ∀ x (σ : Perm (Fin 18)), b (x ∘ σ) = b x := by
    refine ⟨fun x => ∏ i, b0 (x i),⟨contDiff_prod fun i _ => b0.contDiff.comp (by fun_prop),.intro (isCompact_univ_pi fun _ => b0.hasCompactSupport) fun x hx => ?_⟩,?_,fun x σ => Equiv.prod_comp σ fun i => b0 (x i)⟩
    --> x : XN 18;  hx : x ∉ Set.univ.pi fun x => tsupport ↑b0  ⊢ ∏ i, ↑b0 (x i) = 0
    · simp only [Set.mem_univ_pi,not_forall] at hx; obtain ⟨i,hi⟩ := hx; /-> i : Fin 18;  hi : x i ∉ tsupport ↑b0 -/ exact prod_eq_zero (mem_univ i) (image_eq_zero_of_notMem_tsupport hi)
    --> ⊢ (fun x => ∏ i, ↑b0 (x i)) 0 = 1
    · simp [b0.one_of_mem_closedBall (x:=0) (by simp [b0])]
  have C {u w : XN 18 → ℝ} (hu : BC u) (hw : Integrable w) : ∃ F : ℝ → ℝ, Continuous F ∧ F 0 = u 0*∫ x, w x ∧ ∀ t : ℝ, HI (fun x => u (t•x)*w x) (F t) := by
    have I (t : ℝ) := (hu.comp (continuous_const_smul t)).im hw
    --> I : ∀ (t : ℝ), Integrable (fun x => u (t • x) * w x) volume
    obtain ⟨C,hC⟩ := hu.b
    --> C : ℝ;  hC : ∀ (x : XN 18), ‖u x‖ ≤ C
    have := hu.c
    --> this : Continuous u
    exact ⟨_,continuous_of_dominated (fun t => (I t).1) (fun t => .of_forall fun x => norm_mul_le_of_le (hC _) le_rfl) (hw.norm.const_mul C) (.of_forall fun x => by fun_prop),by simp [integral_const_mul],fun t => .of (I t)⟩
  have db (i k) : BC (dn i k b) := ⟨dn_cont tb.s i k,(dn_cont tb.s i k).bounded_above_of_compact_support (tb.c.fderiv_apply ℝ _)⟩
  obtain ⟨F,F1,F2,F3⟩ := C tb.bc.sq hN.i
  --> F : ℝ → ℝ;  F1 : Continuous F;  F2 : F 0 = b 0 ^ 2 * ∫ (x : XN 18), f x ^ 2
  --> F3 : ∀ (t : ℝ), HI (fun x => b (t • x) ^ 2 * f x ^ 2) (F t)
  obtain ⟨G,G1,G2,G3⟩ := C tb.bc.sq (hK.add hU).i
  --> G : ℝ → ℝ;  G1 : Continuous G;  G2 : G 0 = b 0 ^ 2 * ∫ (x : XN 18), ∑ i, kin i f x + V x * f x ^ 2
  --> G3 : ∀ (t : ℝ), HI (fun x => b (t • x) ^ 2 * (∑ i, kin i f x + V x * f x ^ 2)) (G t)
  choose A A1 _ A3 using fun i k => C (db i k).sq hN.i
  --> A : Fin 18 → Fin 3 → ℝ → ℝ;  A1 : ∀ (i : Fin 18) (k : Fin 3), Continuous (A i k)
  --> h✝ : ∀ (i : Fin 18) (k : Fin 3), A i k 0 = dn i k b 0 ^ 2 * ∫ (x : XN 18), f x ^ 2
  --> A3 : ∀ (i : Fin 18) (k : Fin 3) (t : ℝ), HI (fun x => dn i k b (t • x) ^ 2 * f x ^ 2) (A i k t)
  choose B B1 _ B3 using fun i k => C (w:=fun x => f x*dn i k f x) (tb.bc.mul (db i k)) (((memLp_two_iff_integrable_sq s.continuous.aestronglyMeasurable).2 hN.i).integrable_mul ((memLp_two_iff_integrable_sq (dn_cont s i k).aestronglyMeasurable).2 (ik i k)))
  --> B : Fin 18 → Fin 3 → ℝ → ℝ;  B1 : ∀ (i : Fin 18) (k : Fin 3), Continuous (B i k)
  --> h✝ : ∀ (i : Fin 18) (k : Fin 3), B i k 0 = b 0 * dn i k b 0 * ∫ (x : XN 18), f x * dn i k f x
  --> B3 : ∀ (i : Fin 18) (k : Fin 3) (t : ℝ), HI (fun x => b (t • x) * dn i k b (t • x) * (f x * dn i k f x)) (B i k t)
  rw [hN.e] at F2; rw [(hK.add hU).e] at G2
  --> F2 : F 0 = b 0 ^ 2 * N;  G2 : G 0 = b 0 ^ 2 * (K + U)
  have e1 := continuousAt_const.eventually_lt F1.continuousAt (show 0<F 0 by simpa [F2,b1])
  --> e1 : ∀ᶠ (x : ℝ) in nhds 0, 0 < F x
  have e2 : ∀ᶠ t in nhds 0, G t+∑ i, ∑ k, (t^2/2*A i k t+t*B i k t)<E*F t := ContinuousAt.eventually_lt (Continuous.continuousAt (by fun_prop)) (by fun_prop) (by simpa [F2,G2,b1])
  obtain ⟨t,t0,h1,h2⟩ := (e1.and e2).exists_gt
  --> t : ℝ;  t0 : 0 < t;  h1 : 0 < F t;  h2 : G t + ∑ i, ∑ k, (t ^ 2 / 2 * A i k t + t * B i k t) < E * F t
  obtain ⟨c,hc⟩ : ∃ c : ℝ, c^2 = (F t)⁻¹ := ⟨_,sq_sqrt (by positivity)⟩
  refine ⟨fun x => c*(b (t•x)*f x),⟨contDiff_const.mul ((tb.s.comp (contDiff_const_smul t)).mul s),((tb.c.comp_smul t0.ne').mul_right).mul_left⟩,fun i j a d x => ?_,(((F3 t).mul (c^2)).c (fun x => by ring) (by rw [hc]; field_simp)).e,?_⟩
  --> i j : Fin 18;  a : i ≠ j;  d : ↑i < 9 ↔ ↑j < 9;  x : Fin 18 → Space
  --> ⊢ (fun x => c * (b (t • x) * f x)) (x ∘ ⇑(Equiv.swap i j)) = -(fun x => c * (b (t • x) * f x)) x
  · simp only [p i j a d,show b (t•x ∘ Equiv.swap i j) = _ from bs (t•x) _]; /-> ⊢ c * (b (t • x) * -f x) = -(c * (b (t • x) * f x)) -/ ring
  --> ⊢ ∫ (x : XN 18), ∑ i, kin i (fun x => c * (b (t • x) * f x)) x + V x * (fun x => c * (b (t • x) * f x)) x ^ 2 < E
  have D (i k x) : dn i k (fun x => c*(b (t•x)*f x)) x = c*(b (t•x)*dn i k f x+t*dn i k b (t•x)*f x) := by
    have : HasFDerivAt (fun x => c*(b (t•x)*f x)) _ x := (((tb.s.differentiable (by simp) _).hasFDerivAt.comp x ((hasFDerivAt_id x).const_smul t)).mul (s.differentiable (by simp) x).hasFDerivAt).const_mul c
    --> this : HasFDerivAt (fun x => c * (b (t • x) * f x)) (c • ((b ∘ (t • id)) x • fderiv ℝ f x + f x • fderiv ℝ b ((t • id) x) ∘SL (t • ContinuousLinearMap.id ℝ (XN 18)))) x
    rw [dn,this.fderiv]; simp [dn]; /-> ⊢ c * (b (t • x) * (fderiv ℝ f x) (Pi.single i (ee k))) + c * (f x * (t * (fderiv ℝ b (t • x)) (Pi.single i (ee k)))) = c * (b (t • x) * (fderiv ℝ f x) (Pi.single i (ee k)) + t * (fderiv ℝ b (t • x)) (Pi.single i (ee k)) * f x) -/ ring
  rw [((((G3 t).add (HI.us fun i => HI.us fun k => ((A3 i k t).mul (t^2/2)).add ((B3 i k t).mul t))).mul (c^2)).c (fun x => ?_) rfl).e,hc,inv_mul_lt_iff₀ h1]
  --> ⊢ G t + ∑ i, ∑ i_1, (t ^ 2 / 2 * A i i_1 t + t * B i i_1 t) < F t * E
  · linarith
  --> x : XN 18
  --> ⊢ … = c ^ 2 * (b (t • x) ^ 2 * (∑ i, kin i f x + V x * f x ^ 2) + ∑ i, ∑ i_1, (t ^ 2 / 2 * (dn i i_1 b (t • x) ^ 2 * f x ^ 2) + t * (b (t • x) * dn i i_1 b (t • x) * (f x * dn i i_1 f x))))
  have : ∑ i, kin i (fun x => c*(b (t•x)*f x)) x = c^2*(b (t•x)^2*∑ i, kin i f x+∑ i, ∑ k, (t^2/2*(dn i k b (t•x)^2*f x^2)+t*(b (t•x)*dn i k b (t•x)*(f x*dn i k f x)))) := by
    simp only [kin,D,mul_sum,← sum_add_distrib]; /-> ⊢ ∑ i, ∑ i_1, 1 / 2 * (c * (b (t • x) * dn i i_1 f x + t * dn i i_1 b (t • x) * f x)) ^ 2 = ∑ x_1, ∑ i, c ^ 2 * (b (t • x) ^ 2 * (1 / 2 * dn x_1 i f x ^ 2) + (t ^ 2 / 2 * (dn x_1 i b (t • x) ^ 2 * f x ^ 2) + t * (b (t • x) * dn x_1 i b (t • x) * (f x * dn x_1 i f x)))) -/ sring
  rw [this]; /-> ⊢ c ^ 2 * (b (t • x) ^ 2 * ∑ i, kin i f x + ∑ i, ∑ k, (t ^ 2 / 2 * (dn i k b (t • x) ^ 2 * f x ^ 2) + t * (b (t • x) * dn i k b (t • x) * (f x * dn i k f x)))) + … = … -/ ring
def EE (f g : SS) := ∫ x : Space × Space, 1/‖x.1-x.2‖*(f x.1*g x.2)
lemma hE (f g : SS) : HI (fun x : Space × Space => 1/‖x.1-x.2‖*(f x.1*g x.2)) (EE f g) := .of (sing2 f g)
lemma sum_Iio2 {n} (f : Fin n → Fin n → ℝ) (s : ∀ i j, f i j = f j i) (z : ∀ i, f i i = 0) : ∑ i, ∑ j ∈ Iio i, f i j = 1/2*∑ i, ∑ j, f i j := …  -- left out, as it's much like another proof
def Pot (V : Space → ℝ) (R : ℝ) (x : XN 18) := 1/2*∑ i, ∑ j, 1/‖x i-x j‖+∑ i, V (x i)+R
end
section
abbrev Fn := (ℝ → ℝ → ℝ) → ℝ
def RP (S : Fn) := ∃ (ι : Type) (_ : Fintype ι) (c a : ι → ℝ), (∀ i, 0<a i) ∧ S = fun F => ∑ i, F (c i) (a i)
def sumS (n : ℕ) (f : ℕ → Fn) : Fn := fun F => ∑ i ∈ range n, f i F
def radS (n : ℕ) (c a : ℕ → ℝ) : Fn := fun F => ∑ i ∈ range n, F (c i) (a i)
def addS (S U : Fn) : Fn := fun F => S F+U F
def scl (k : ℝ) (S : Fn) : Fn := fun F => S fun c a => F (k*c) a
def mulS (S U : Fn) : Fn := fun F => S fun c a => U fun d b => F (c*d) (a+b)
def cnv (S U : Fn) : Fn := fun F => S fun c a => U fun d b => F (c*d*Numerics.vol (a+b)) (Numerics.hm a b)
def tot (S : Fn) := S fun c a => c*Numerics.vol a
def evs (S : Fn) (s : ℝ) := S fun c a => c*exp (-(a*s))
def ev (S : Fn) (P x : Space) := S fun c a => c*ga a P x
lemma evs_ds (S x P) : evs S (ds x P) = ev S P x := rfl
lemma nvol : Numerics.vol = vol := rfl
lemma nhm : Numerics.hm = hm := rfl
lemma RP.rad {n c a} (h : ∀ i<n, 0<a i) : RP (radS n c a) := ⟨Fin n,inferInstance,(c ·),(a ·),fun i => h i i.2,funext fun F => sum_range _⟩
lemma RP.add {S U} : RP S → RP U → RP (addS S U) := by
  rintro ⟨ι,_,c,a,h,rfl⟩ ⟨κ,_,d,b,k,rfl⟩
  --> ι : Type;  w✝¹ : Fintype ι;  c a : ι → ℝ;  h : ∀ (i : ι), 0 < a i;  κ : Type;  w✝ : Fintype κ
  --> d b : κ → ℝ;  k : ∀ (i : κ), 0 < b i
  --> ⊢ RP (addS (fun F => ∑ i, F (c i) (a i)) fun F => ∑ i, F (d i) (b i))
  exact ⟨ι ⊕ κ,inferInstance,Sum.elim c d,Sum.elim a b,by simp [*],by funext F; /-> F : ℝ → ℝ → ℝ  ⊢ addS (fun F => ∑ i, F (c i) (a i)) (fun F => ∑ i, F (d i) (b i)) F = ∑ i, F (Sum.elim c d i) (Sum.elim a b i) -/ simp [addS]⟩
lemma RP.sum {n f} (h : ∀ i<n, RP (f i)) : RP (sumS n f) := by
  induction n with
  --> h : ∀ i < 0, RP (f i)  ⊢ RP (sumS 0 f)
  | zero => exact RP.rad (n:=0) (c:=0) (a:=0) (by simp)
  --> ih : (∀ i < n, RP (f i)) → RP (sumS n f);  h : ∀ i < n + 1, RP (f i)  ⊢ RP (sumS (n + 1) f)
  | succ n ih => convert (ih fun i _ => h i (by omega)).add (h n (by omega)); funext F; /-> F : ℝ → ℝ → ℝ  ⊢ sumS (n + 1) f F = addS (sumS n f) (f n) F -/ exact sum_range_succ _ _
lemma RP.sc {S} (k) : RP S → RP (scl k S) := by rintro ⟨ι,_,c,a,h,rfl⟩; /-> ι : Type;  w✝ : Fintype ι;  c a : ι → ℝ;  h : ∀ (i : ι), 0 < a i  ⊢ RP (scl k fun F => ∑ i, F (c i) (a i)) -/ exact ⟨ι,inferInstance,_,a,h,rfl⟩
lemma RP.mul {S U} : RP S → RP U → RP (mulS S U) := by
  rintro ⟨ι,_,c,a,h,rfl⟩ ⟨κ,_,d,b,k,rfl⟩
  --> ι : Type;  w✝¹ : Fintype ι;  c a : ι → ℝ;  h : ∀ (i : ι), 0 < a i;  κ : Type;  w✝ : Fintype κ
  --> d b : κ → ℝ;  k : ∀ (i : κ), 0 < b i
  --> ⊢ RP (mulS (fun F => ∑ i, F (c i) (a i)) fun F => ∑ i, F (d i) (b i))
  exact ⟨ι × κ,inferInstance,fun p => c p.1*d p.2,_,fun p => add_pos (h p.1) (k p.2),by funext F; rw [Fintype.sum_prod_type]; /-> F : ℝ → ℝ → ℝ  ⊢ mulS (fun F => ∑ i, F (c i) (a i)) (fun F => ∑ i, F (d i) (b i)) F = ∑ x, ∑ y, F ((fun p => c p.1 * d p.2) (x, y)) (a (x, y).1 + b (x, y).2) -/ rfl⟩
lemma RP.cv {S U} : RP S → RP U → RP (cnv S U) := by
  rintro ⟨ι,_,c,a,h,rfl⟩ ⟨κ,_,d,b,k,rfl⟩
  --> ι : Type;  w✝¹ : Fintype ι;  c a : ι → ℝ;  h : ∀ (i : ι), 0 < a i;  κ : Type;  w✝ : Fintype κ
  --> d b : κ → ℝ;  k : ∀ (i : κ), 0 < b i
  --> ⊢ RP (cnv (fun F => ∑ i, F (c i) (a i)) fun F => ∑ i, F (d i) (b i))
  exact ⟨ι × κ,inferInstance,fun p => c p.1*d p.2*vol (a p.1+b p.2),_,fun p => hm_pos (h p.1) (k p.2),by funext F; rw [Fintype.sum_prod_type]; /-> F : ℝ → ℝ → ℝ  ⊢ cnv (fun F => ∑ i, F (c i) (a i)) (fun F => ∑ i, F (d i) (b i)) F = ∑ x, ∑ y, F ((fun p => c p.1 * d p.2 * vol (a p.1 + b p.2)) (x, y)) (hm (a (x, y).1) (b (x, y).2)) -/ rfl⟩
lemma ev_add (S U P x) : ev (addS S U) P x = ev S P x+ev U P x := rfl
lemma ev_sum (n f P x) : ev (sumS n f) P x = ∑ i ∈ range n, ev (f i) P x := rfl
lemma ev_rad (n c a P x) : ev (radS n c a) P x = ∑ i ∈ range n, c i*ga (a i) P x := rfl
lemma ev_comm (S P x) : ev S P x = ev S x P := by simp only [ev,ga_comm _ P]
lemma RP.es {S} (h : RP S) (k P x) : ev (scl k S) P x = k*ev S P x := by
  obtain ⟨ι,_,c,a,h,rfl⟩ := h; /-> ι : Type;  w✝ : Fintype ι;  c a : ι → ℝ;  h : ∀ (i : ι), 0 < a i  ⊢ ev (scl k fun F => ∑ i, F (c i) (a i)) P x = k * ev (fun F => ∑ i, F (c i) (a i)) P x -/ simp only [ev,scl,mul_sum,mul_assoc]
lemma RP.em {S U} (h : RP S) (k : RP U) (P x) : ev (mulS S U) P x = ev S P x*ev U P x := by
  obtain ⟨ι,_,c,a,h,rfl⟩ := h; obtain ⟨κ,_,d,b,k,rfl⟩ := k; simp only [ev,mulS,sum_mul_sum,ga_add]; /-> ι : Type;  w✝¹ : Fintype ι;  c a : ι → ℝ;  h : ∀ (i : ι), 0 < a i;  κ : Type;  w✝ : Fintype κ;  d b : κ → ℝ;  k : ∀ (i : κ), 0 < b i  ⊢ ∑ x_1, ∑ x_2, c x_1 * d x_2 * (ga (a x_1) P x * ga (b x_2) P x) = ∑ i, ∑ j, c i * ga (a i) P x * (d j * ga (b j) P x) -/ sring
lemma RP.hc {S U} (h : RP S) (k : RP U) (P Q) : HI (fun x => ev S P x*ev U Q x) (ev (cnv S U) P Q) := by
  obtain ⟨ι,_,c,a,h,rfl⟩ := h; obtain ⟨κ,_,d,b,k,rfl⟩ := k
  --> ι : Type;  w✝¹ : Fintype ι;  c a : ι → ℝ;  h : ∀ (i : ι), 0 < a i;  κ : Type;  w✝ : Fintype κ
  --> d b : κ → ℝ;  k : ∀ (i : κ), 0 < b i
  --> ⊢ HI (fun x => ev (fun F => ∑ i, F (c i) (a i)) P x * ev (fun F => ∑ i, F (d i) (b i)) Q x) (ev (cnv (fun F => ∑ i, F (c i) (a i)) fun F => ∑ i, F (d i) (b i)) P Q)
  refine (HI.us fun i => HI.us fun j => (hi_gg (add_pos (h i) (k j)) P Q).mul (c i*d j)).c (fun x => ?_) ?_ <;> simp only [ev,cnv,sum_mul_sum,ov,nvol,nhm,ga_comm _ Q P] <;> sring
lemma RP.ht {S} (h : RP S) (P) : HI (ev S P) (tot S) := by
  obtain ⟨ι,_,c,a,h,rfl⟩ := h; /-> ι : Type;  w✝ : Fintype ι;  c a : ι → ℝ;  h : ∀ (i : ι), 0 < a i  ⊢ HI (ev (fun F => ∑ i, F (c i) (a i)) P) (tot fun F => ∑ i, F (c i) (a i)) -/ exact HI.us fun i => (hi_ga (h i) P).mul (c i)
lemma RP.ct {S} (h : RP S) {X} [TopologicalSpace X] {f g : X → Space} (hf : Continuous f) (hg : Continuous g) : Continuous fun x => ev S (f x) (g x) := by
  obtain ⟨ι,_,c,a,h,rfl⟩ := h; simp only [ev]; /-> ι : Type;  w✝ : Fintype ι;  c a : ι → ℝ;  h : ∀ (i : ι), 0 < a i  ⊢ Continuous fun x => ∑ x_1, c x_1 * ga (a x_1) (f x) (g x) -/ fun_prop
lemma RP.bc {S} (h : RP S) (P) : BC (ev S P) := by
  obtain ⟨ι,_,c,a,h,rfl⟩ := h; /-> ι : Type;  w✝ : Fintype ι;  c a : ι → ℝ;  h : ∀ (i : ι), 0 < a i  ⊢ BC (ev (fun F => ∑ i, F (c i) (a i)) P) -/ exact BC.sum _ fun i _ => (BC.const _).mul (bc_ga (h i).le P)
lemma ek_eq (c a s h k) : Numerics.ek c a s h k = c*exp (-(a*s))*(-(a*h))^k := by unfold Numerics.ek; /-> ⊢ (if c = 0 then 0 else c * rexp (-(a * s)) * (-(a * h)) ^ k) = c * rexp (-(a * s)) * (-(a * h)) ^ k -/ split_ifs with e <;> simp [e]
lemma erem_eq (c a s h k) : Numerics.erem c a s h k = |c| *(a*h)^k*exp (a*h-a*s) := by unfold Numerics.erem; /-> ⊢ (if c = 0 then 0 else |c| * (a * h) ^ k * rexp (a * h - a * s)) = |c| * (a * h) ^ k * rexp (a * h - a * s) -/ split_ifs with e <;> simp [e]
def rp (S : Fn) (s h : ℝ) (k : ℕ) : ℝ := (S fun c a => Numerics.ek c a s h k)/k.factorial
def rcell (S : Fn) (N : ℕ) (Z e s h : ℝ) := Numerics.rlin Z e s h (rp S s h 0) (rp S s h 1)+(∑ k ∈ range N, |rp S s h (k+2)|)+S fun c a => Numerics.erem c a s h (N+2)
open Numerics (grid ng) in
def Chk (S : Fn) (N : ℕ) (Z e C lo : ℝ) := (0<lo ∨ Z*√(grid 1) ≤ e) ∧ (S fun c a => max c 0*exp (-(a*(lo+grid ng))))+max Z 0/√(lo+grid ng) ≤ C ∧ ∀ i<ng, rcell S N Z e (lo+grid i) (grid (i+1)-grid i) ≤ C
lemma tay {S} (r : RP S) (N) (s) {h t : ℝ} (h0 : 0 ≤ h) (t0 : 0 ≤ t) (t1 : t ≤ 1) : evs S (s+t*h) ≤ rp S s h 0+rp S s h 1*t+(∑ k ∈ range N, |rp S s h (k+2)|)+S fun c a => Numerics.erem c a s h (N+2) := by
  have : evs S (s+t*h) ≤ ∑ k ∈ range (N+2), rp S s h k*t^k+S fun c a => Numerics.erem c a s h (N+2) := by
    obtain ⟨ι,_,c,a,p,rfl⟩ := r
    --> ι : Type;  w✝ : Fintype ι;  c a : ι → ℝ;  p : ∀ (i : ι), 0 < a i
    --> ⊢ evs (fun F => ∑ i, F (c i) (a i)) (s + t * h) ≤ ∑ k ∈ range (N + 2), rp (fun F => ∑ i, F (c i) (a i)) s h k * t ^ k + (fun F => ∑ i, F (c i) (a i)) …
    simp only [evs,rp,sum_div,sum_mul]; rw [sum_comm,← sum_add_distrib]
    --> ⊢ ∑ x, c x * rexp (-(a x * (s + t * h))) ≤ ∑ x, (∑ x_1 ∈ range (N + 2), Numerics.ek (c x) (a x) s h x_1 / ↑x_1.factorial * t ^ x_1 + Numerics.erem (c x) (a x) s h (N + 2))
    refine sum_le_sum fun i _ => ?_
    --> i : ι;  x✝ : i ∈ univ
    --> ⊢ c i * rexp (-(a i * (s + t * h))) ≤ ∑ x ∈ range (N + 2), Numerics.ek (c i) (a i) s h x / ↑x.factorial * t ^ x + Numerics.erem (c i) (a i) s h (N + 2)
    have p := p i
    --> p : 0 < a i
    have T (x : ℝ) : |exp x-∑ m ∈ range (N+2), x^m/m.factorial| ≤ |x|^(N+2)*exp |x| := by
      have := Complex.norm_exp_sub_sum_le_norm_mul_exp x (N+2); /-> this : ‖Complex.exp ↑x - ∑ m ∈ range (N + 2), ↑x ^ m / ↑m.factorial‖ ≤ ‖↑x‖ ^ (N + 2) * rexp ‖↑x‖ -/ norm_cast at this
    have b : |-(a i*h)*t| ≤ a i*h := by rw [neg_mul,abs_neg,abs_of_nonneg (by positivity)]; /-> ⊢ a i * h * t ≤ a i * h -/ exact mul_le_of_le_one_right (by positivity) t1
    have T := (T (-(a i*h)*t)).trans (show _ ≤ (a i*h)^(N+2)*exp (a i*h) by gcongr)
    --> T : |rexp (-(a i * h) * t) - ∑ m ∈ range (N + 2), (-(a i * h) * t) ^ m / ↑m.factorial| ≤ (a i * h) ^ (N + 2) * rexp (a i * h)
    have T := (le_abs_self _).trans ((abs_mul (c i*exp (-(a i*s))) _).trans_le (mul_le_mul_of_nonneg_left T (abs_nonneg _)))
    --> T : c i * rexp (-(a i * s)) * (rexp (-(a i * h) * t) - …) ≤ |c i * rexp (-(a i * s))| * ((a i * h) ^ (N + 2) * rexp (a i * h))
    rw [← sub_le_iff_le_add']; refine le_trans (le_of_eq ?_) (T.trans_eq ?_)
    --> ⊢ c i * rexp (-(a i * (s + t * h))) - … = c i * rexp (-(a i * s)) * (rexp (-(a i * h) * t) - ∑ m ∈ range (N + 2), (-(a i * h) * t) ^ m / ↑m.factorial)
    · rw [mul_sub,mul_sum,mul_assoc,← exp_add]; congr 1; ring_nf; simp only [ek_eq,mul_pow]; /-> ⊢ ∑ x ∈ range (N + 2), c i * rexp (-(a i * s)) * (-(a i * h)) ^ x / ↑x.factorial * t ^ x = ∑ x ∈ range (N + 2), c i * rexp (-(a i * s)) * ((-(a i * h)) ^ x * t ^ x / ↑x.factorial) -/ sring
    --> ⊢ |c i * rexp (-(a i * s))| * ((a i * h) ^ (N + 2) * rexp (a i * h)) = Numerics.erem (c i) (a i) s h (N + 2)
    · simp only [erem_eq,abs_mul,abs_exp,sub_eq_add_neg,exp_add]; /-> ⊢ |c i| * rexp (-(a i * s)) * … = |c i| * (a i * h) ^ (N + 2) * (rexp (a i * h) * rexp (-(a i * s))) -/ ring
  rw [sum_range_succ',sum_range_succ'] at this
  --> this : evs S (s + t * h) ≤ ∑ k ∈ range N, rp S s h (k + 1 + 1) * t ^ (k + 1 + 1) + rp S s h (0 + 1) * t ^ (0 + 1) + rp S s h 0 * t ^ 0 + …
  have b : ∑ k ∈ range N, rp S s h (k+1+1)*t^(k+1+1) ≤ ∑ k ∈ range N, |rp S s h (k+2)| := rle fun k _ => (mul_le_mul (le_abs_self _) (pow_le_one₀ t0 t1) (by positivity) (abs_nonneg _)).trans_eq (mul_one _)
  simp only [zero_add,pow_one,pow_zero] at this; /-> this : evs S (s + t * h) ≤ … + rp S s h 1 * t + rp S s h 0 * 1 + … -/ linarith
lemma tang {s u : ℝ} (hs : 0<s) (hu : 0<u) : (3*s-u)/(2*√s^3) ≤ 1/√u ∧ (s ≤ u → 1/√u ≤ (3*s-u)/(2*√s^3)+3/8*(u-s)^2/√s^5) := by
  obtain ⟨a,a0,rfl⟩ : ∃ a > 0, s = a^2 := ⟨_,sqrt_pos.2 hs,(sq_sqrt hs.le).symm⟩
  --> ⊢ (3 * a ^ 2 - u) / (2 * √(a ^ 2) ^ 3) ≤ 1 / √u ∧ (a ^ 2 ≤ u → 1 / √u ≤ (3 * a ^ 2 - u) / (2 * √(a ^ 2) ^ 3) + 3 / 8 * (u - a ^ 2) ^ 2 / √(a ^ 2) ^ 5)
  obtain ⟨b,b0,rfl⟩ : ∃ a > 0, u = a^2 := ⟨_,sqrt_pos.2 hu,(sq_sqrt hu.le).symm⟩
  --> ⊢ (3 * a ^ 2 - b ^ 2) / (2 * √(a ^ 2) ^ 3) ≤ 1 / √(b ^ 2) ∧ (a ^ 2 ≤ b ^ 2 → 1 / √(b ^ 2) ≤ (3 * a ^ 2 - b ^ 2) / (2 * √(a ^ 2) ^ 3) + 3 / 8 * (b ^ 2 - a ^ 2) ^ 2 / √(a ^ 2) ^ 5)
  rw [sqrt_sq a0.le,sqrt_sq b0.le]
  --> ⊢ (3 * a ^ 2 - b ^ 2) / (2 * a ^ 3) ≤ 1 / b ∧ (a ^ 2 ≤ b ^ 2 → 1 / b ≤ (3 * a ^ 2 - b ^ 2) / (2 * a ^ 3) + 3 / 8 * (b ^ 2 - a ^ 2) ^ 2 / a ^ 5)
  refine ⟨?_,fun h => ?_⟩ <;> field_simp
  --> ⊢ b * (3 * a ^ 2 - b ^ 2) ≤ a ^ 3 * 2
  · linarith [show 0 ≤ (b-a)^2*(b+2*a) by positivity]
  --> h : a ^ 2 ≤ b ^ 2
  --> ⊢ a ^ 5 * 2 * 8 ≤ b * (a ^ 2 * (3 * a ^ 2 - b ^ 2) * 8 + 3 * 2 * (b ^ 2 - a ^ 2) ^ 2)
  · have : 0 ≤ b-a := by nlinarith
    linarith [show 0 ≤ (b-a)^3*(3*b^2+9*a*b+8*a^2) by positivity]
lemma rlin_ok {Z e s h t : ℝ} (u v) (e0 : 0 ≤ e) (s0 : 0 ≤ s) (h0 : 0<h) (t0 : 0 ≤ t) (t1 : t ≤ 1) (p : 0<s+t*h) (z : s ≤ 0 → Z*√(s+h) ≤ e) : u+v*t+Z/√(s+t*h)-e/(s+t*h) ≤ Numerics.rlin Z e s h u v := by
  have M (v) : v*t ≤ max 0 v := by nlinarith [le_max_left 0 v,le_max_right 0 v]
  have l : t*h ≤ h := by nlinarith
  simp only [Numerics.rlin]; split_ifs with c
  --> c : s ≤ 0  ⊢ u + v * t + Z / √(s + t * h) - e / (s + t * h) ≤ u + max 0 v + min Z 0 / √(s + h)
  · have z := z c
    --> z : Z * √(s + h) ≤ e
    have : Z/√(s+t*h)-e/(s+t*h) ≤ min Z 0/√(s+h) := by
      rcases le_total Z 0 with k|k
      --> k : Z ≤ 0
      · have : 0 ≤ -Z := by linarith
        have : -Z/√(s+h) ≤ -Z/√(s+t*h) := by gcongr
        rw [min_eq_left k]; /-> ⊢ Z / √(s + t * h) - e / (s + t * h) ≤ Z / √(s + h) -/ linear_combination this+div_nonneg e0 p.le
      --> k : 0 ≤ Z
      · rw [min_eq_right k,zero_div,sub_nonpos,le_div_iff₀ p,div_mul_eq_mul_div,mul_div_assoc,div_sqrt]; /-> ⊢ Z * √(s + t * h) ≤ e -/ exact le_trans (by gcongr) z
    linarith [M v]
  --> c : ¬s ≤ 0
  --> ⊢ … ≤ u + Z / √s - e / (s + h) + max 0 (v - Z * h / (2 * √s ^ 3)) + max Z 0 * (3 / 8 * h ^ 2 / √s ^ 5)
  rw [not_le] at c
  --> c : 0 < s
  obtain ⟨a,b⟩ := tang c p
  --> a : (3 * s - (s + t * h)) / (2 * √s ^ 3) ≤ 1 / √(s + t * h)
  --> b : s ≤ s + t * h → 1 / √(s + t * h) ≤ (3 * s - (s + t * h)) / (2 * √s ^ 3) + 3 / 8 * (s + t * h - s) ^ 2 / √s ^ 5
  have b := b (by nlinarith)
  --> b : 1 / √(s + t * h) ≤ (3 * s - (s + t * h)) / (2 * √s ^ 3) + 3 / 8 * (s + t * h - s) ^ 2 / √s ^ 5
  have : (3*s-(s+t*h))/(2*√s^3) = 1/√s-t*h/(2*√s^3) := by field_simp; rw [sq_sqrt s0]; /-> ⊢ 3 * s - (s + t * h) = 2 * s - t * h -/ ring
  rw [this] at a b; rw [add_sub_cancel_left] at b
  --> a : 1 / √s - t * h / (2 * √s ^ 3) ≤ 1 / √(s + t * h)
  --> b : 1 / √(s + t * h) ≤ 1 / √s - t * h / (2 * √s ^ 3) + 3 / 8 * (t * h) ^ 2 / √s ^ 5
  have q : e/(s+h) ≤ e/(s+t*h) := by gcongr
  have r : 3/8*(t*h)^2/√s^5 ≤ 3/8*h^2/√s^5 := by gcongr
  have := mul_le_mul (le_max_left Z 0) ((sub_le_iff_le_add'.2 b).trans r) (sub_nonneg.2 a) (le_max_right _ _)
  --> this : Z * (1 / √(s + t * h) - (1 / √s - t * h / (2 * √s ^ 3))) ≤ max Z 0 * (3 / 8 * h ^ 2 / √s ^ 5)
  linear_combination this+q+M (v-Z*h/(2*√s^3))
open Numerics (grid ng) in
lemma Chk.ok {S N Z e C lo} (H : Chk S N Z e C lo) (g : grid 0 = 0 ∧ 0<grid ng ∧ ∀ i<ng, grid i<grid (i+1)) (r : RP S) (e0 : 0 ≤ e) (l0 : 0 ≤ lo) {x P} (ne : x ≠ P) (hl : lo ≤ ds x P) : ev S P x+Z/‖x-P‖-e/ds x P ≤ C := by
  have p := ds_pos ne
  --> p : 0 < ds x P
  rw [← evs_ds,← sqrt_ds]; generalize ds x P = s at *
  --> s : ℝ;  hl : lo ≤ s;  p : 0 < s  ⊢ evs S s + Z / √s - e / s ≤ C
  have K : ∀ n ≤ ng, 0 ≤ grid n ∧ (n=0 ∨ 0<grid n) ∧ (s<lo+grid n → evs S s+Z/√s-e/s ≤ C) := by
    intro n; induction n with
    --> ⊢ 0 ≤ ng → 0 ≤ grid 0 ∧ (0 = 0 ∨ 0 < grid 0) ∧ (s < lo + grid 0 → evs S s + Z / √s - e / s ≤ C)
    | zero => simp [g.1]; intro; /-> a✝ : s < lo  ⊢ evs S s + Z / √s ≤ C + e / s -/ linarith
    | succ n ih =>
      --> n : ℕ
      --> ih : n ≤ ng → 0 ≤ grid n ∧ (n = 0 ∨ 0 < grid n) ∧ (s < lo + grid n → evs S s + Z / √s - e / s ≤ C)
      --> ⊢ n + 1 ≤ ng → 0 ≤ grid (n + 1) ∧ (n + 1 = 0 ∨ 0 < grid (n + 1)) ∧ (s < lo + grid (n + 1) → evs S s + Z / √s - e / s ≤ C)
      intro hn; obtain ⟨a,b,c⟩ := ih (by omega)
      --> hn : n + 1 ≤ ng;  a : 0 ≤ grid n;  b : n = 0 ∨ 0 < grid n
      --> c : s < lo + grid n → evs S s + Z / √s - e / s ≤ C
      have d := sub_pos.2 (g.2.2 n hn)
      --> d : 0 < grid (n + 1) - grid n
      refine ⟨by linarith,.inr (by linarith),fun k => (lt_or_ge _ _).elim c fun m => le_trans ?_ (H.2.2 n hn)⟩
      --> k : s < lo + grid (n + 1);  m : lo + grid n ≤ s
      --> ⊢ evs S s + Z / √s - e / s ≤ rcell S N Z e (lo + grid n) (grid (n + 1) - grid n)
      obtain ⟨t,t0,t1,rfl⟩ : ∃ t, 0 ≤ t ∧ t ≤ 1 ∧ s = lo+grid n+t*(grid (n+1)-grid n) := ⟨_,div_nonneg (sub_nonneg.2 m) d.le,(div_le_one d).2 (by linarith),by field_simp; /-> ⊢ s = lo + grid n + (s - (lo + grid n)) -/ ring⟩
      --> ⊢ evs S (lo + grid n + t * (grid (n + 1) - grid n)) + Z / √(lo + grid n + t * (grid (n + 1) - grid n)) - e / (lo + grid n + t * (grid (n + 1) - grid n)) ≤ …
      grw [tay r N _ d.le t0 t1,rcell,← rlin_ok _ _ e0 (add_nonneg l0 a) d t0 t1 p fun z => ?_]
      · linarith
      --> z : lo + grid n ≤ 0  ⊢ Z * √(lo + grid n + (grid (n + 1) - grid n)) ≤ e
      obtain rfl := b.resolve_right (by linarith)
      --> hn : 0 + 1 ≤ ng;  a : 0 ≤ grid 0;  b : 0 = 0 ∨ 0 < grid 0;  d : 0 < grid (0 + 1) - grid 0
      --> hl : lo ≤ lo + grid 0 + t * (grid (0 + 1) - grid 0)
      --> p : 0 < lo + grid 0 + t * (grid (0 + 1) - grid 0)
      --> ih : 0 ≤ ng → 0 ≤ grid 0 ∧ (0 = 0 ∨ 0 < grid 0) ∧ (lo + grid 0 + t * (grid (0 + 1) - grid 0) < lo + grid 0 → evs S (lo + grid 0 + t * (grid (0 + 1) - grid 0)) + Z / √(lo + grid 0 + t * (grid (0 + 1) - grid 0)) - e / (lo + grid 0 + t * (grid (0 + 1) - grid 0)) ≤ C)
      --> c : lo + grid 0 + t * (grid (0 + 1) - grid 0) < lo + grid 0 → evs S (lo + grid 0 + t * (grid (0 + 1) - grid 0)) + Z / √(lo + grid 0 + t * (grid (0 + 1) - grid 0)) - e / (lo + grid 0 + t * (grid (0 + 1) - grid 0)) ≤ C
      --> k : lo + grid 0 + t * (grid (0 + 1) - grid 0) < lo + grid (0 + 1)
      --> m : lo + grid 0 ≤ lo + grid 0 + t * (grid (0 + 1) - grid 0);  z : lo + grid 0 ≤ 0
      --> ⊢ Z * √(lo + grid 0 + (grid (0 + 1) - grid 0)) ≤ e
      obtain rfl : lo = 0 := by linarith
      --> ⊢ Z * √(0 + grid 0 + (grid (0 + 1) - grid 0)) ≤ e
      simpa using H.1
  refine (lt_or_ge _ _).elim (K _ le_rfl).2.2 fun m => le_trans ((sub_le_self _ (by positivity)).trans ?_) H.2.1
  --> m : lo + grid ng ≤ s
  --> ⊢ evs S s + Z / √s ≤ (S fun c a => max c 0 * rexp (-(a * (lo + grid ng)))) + max Z 0 / √(lo + grid ng)
  obtain ⟨ι,_,c,a,q,rfl⟩ := r
  --> ι : Type;  w✝ : Fintype ι;  c a : ι → ℝ;  q : ∀ (i : ι), 0 < a i
  --> H : Chk (fun F => ∑ i, F (c i) (a i)) N Z e C lo
  --> K : ∀ n ≤ ng, 0 ≤ grid n ∧ (n = 0 ∨ 0 < grid n) ∧ (s < lo + grid n → evs (fun F => ∑ i, F (c i) (a i)) s + Z / √s - e / s ≤ C)
  --> ⊢ evs (fun F => ∑ i, F (c i) (a i)) s + Z / √s ≤ ((fun F => ∑ i, F (c i) (a i)) …) + max Z 0 / √(lo + grid ng)
  have := g.2.1
  --> this : 0 < grid ng
  simp only [evs]; /-> ⊢ ∑ x, c x * rexp (-(a x * s)) + Z / √s ≤ ∑ x, max (c x) 0 * rexp (-(a x * (lo + grid ng))) + max Z 0 / √(lo + grid ng) -/ gcongr <;> first | exact le_max_left _ _ | exact (q _).le

def pt (x y z : ℝ) : Space := !₂[x,y,z]
lemma d2_pt (x y z u v w) : Numerics.d2 x y z u v w = ds (pt x y z) (pt u v w) := by simp [Numerics.d2,ds_eq,pt,sq]
lemma mid_pt (a b x y z u v w) : pt (Numerics.mid a x b u) (Numerics.mid a y b v) (Numerics.mid a z b w) = mid a (pt x y z) b (pt u v w) := by
  ext i; /-> i : Fin 3  ⊢ (pt (Numerics.mid a x b u) (Numerics.mid a y b v) (Numerics.mid a z b w)).ofLp i = (mid a (pt x y z) b (pt u v w)).ofLp i -/ fin_cases i <;> simp [pt,mid,Numerics.mid] <;> ring
lemma ncou {p} (h : 0<p) (d) : Numerics.cou p d = cou p d := by
  simp only [Numerics.cou,cou]; split_ifs with c
  --> c : d < 1234567e-22
  --> ⊢ 2 * √(p / π) * Numerics.boys 0 (p * d) = 2 * √(p / π) * ∫ (t : ℝ) in 0..1, rexp (-(p * d) * t ^ 2)
  · simp [Numerics.boys]
  --> c : ¬d < 1234567e-22
  --> ⊢ Numerics.erf (√p * √d) / √d = 2 * √(p / π) * ∫ (t : ℝ) in 0..1, rexp (-(p * d) * t ^ 2)
  have d0 : 0<d := lt_of_lt_of_le (by norm_num) (not_lt.1 c)
  have := intervalIntegral.integral_comp_mul_left (a:=0) (b:=1) (fun t => exp (-t^2)) (by positivity : √p*√d ≠ 0)
  --> this : ∫ (x : ℝ) in 0..1, rexp (-(√p * √d * x) ^ 2) = (√p * √d)⁻¹ • ∫ (x : ℝ) in √p * √d * 0..√p * √d * 1, rexp (-x ^ 2)
  simp only [mul_pow,sq_sqrt h.le,sq_sqrt d0.le,mul_zero,mul_one,smul_eq_mul] at this
  --> this : ∫ (x : ℝ) in 0..1, rexp (-(p * d * x ^ 2)) = (√p * √d)⁻¹ * ∫ (x : ℝ) in 0..√p * √d, rexp (-x ^ 2)
  simp only [neg_mul,this,Numerics.erf,sqrt_div h.le]; field_simp
lemma nov (a b P Q) : Numerics.ov a b (ds P Q) = ov a P b Q := rfl
lemma nkn (a b P Q) : Numerics.kn a b (ds P Q) = kn a P b Q := rfl
lemma expb {u m : ℝ} (h : |u| ≤ m) : exp u-u ≤ exp m-m := by
  have k {a : ℝ} (p : 0 ≤ a) (q : a ≤ m) : exp a-a ≤ exp m-m := by
    have := add_one_le_exp (m-a); rw [exp_sub,le_div_iff₀ (exp_pos _)] at this; nlinarith [one_le_exp p]
  rcases le_total 0 u with c|c
  · exact k c (abs_le.1 h).2
  · have := sinh_le_self_iff.2 c; rw [sinh_eq] at this; linarith [k (neg_nonneg.2 c) (by linarith [(abs_le.1 h).1])]
section
open Numerics (oc oa ox oy oz no cell tree oC)
def OF (k : ℕ) (p : Space) := ∑ l ∈ range no, oc k l*ga (oa k l) (pt (ox k l) (oy k l) (oz k l)) p
lemma cell_ok {k} (a0 : ∀ l<no, 0 ≤ oa k l) {x y z h : ℝ} {p : Space} (hx : |p 0-x| ≤ h) (hy : |p 1-y| ≤ h) (hz : |p 2-z| ≤ h) : OF k p ≤ cell k x y z h := by
  have B (u v w : ℝ) : |u*(p 0-x)+v*(p 1-y)+w*(p 2-z)| ≤ h*(|u|+|v|+|w|) := by grw [abs_add_three,abs_mul,abs_mul,abs_mul,hx,hy,hz]; /-> ⊢ |u| * h + |v| * h + |w| * h ≤ h * (|u| + |v| + |w|) -/ linarith
  simp only [cell]; rw [mul_assoc 2 h]; grw [← B]; rw [← abs_neg]; grw [← le_abs_self (-_)]
  simp only [sum_mul,← sum_add_distrib,← sum_neg_distrib,mul_sum]
  refine rle fun l hl => ?_
  --> l : ℕ;  hl : l < no  ⊢ (long)
  have a0 := a0 l hl
  --> a0 : 0 ≤ oa k l  ⊢ (long)
  generalize oa k l = a,oc k l = c,ox k l = X,oy k l = Y,oz k l = Z at *
  --> a c X Y Z : ℝ;  a0 : 0 ≤ a  ⊢ (long)
  obtain ⟨u,hu⟩ : ∃ u, u = -(2*a*((x-X)*(p 0-x)+(y-Y)*(p 1-y)+(z-Z)*(p 2-z))) := ⟨_,rfl⟩
  have b := expb (u:=u) (m:=2*a*h*(|x-X|+|y-Y|+|z-Z|)) (by rw [hu,abs_neg,abs_mul,abs_of_nonneg (by positivity)]; grw [B]; /-> ⊢ 2 * a * (h * (|x - X| + |y - Y| + |z - Z|)) ≤ 2 * a * h * (|x - X| + |y - Y| + |z - Z|) -/ linarith)
  --> b : rexp u - u ≤ rexp (2 * a * h * (|x - X| + |y - Y| + |z - Z|)) - 2 * a * h * (|x - X| + |y - Y| + |z - Z|)
  --> ⊢ (long)
  have d : ds p (pt x y z) ≤ 3*h^2 := by simp [ds_eq,pt]; /-> ⊢ (p.ofLp 0 - x) ^ 2 + (p.ofLp 1 - y) ^ 2 + (p.ofLp 2 - z) ^ 2 ≤ 3 * h ^ 2 -/ linarith [sq_le_sq.2 (hx.trans (le_abs_self _)),sq_le_sq.2 (hy.trans (le_abs_self _)),sq_le_sq.2 (hz.trans (le_abs_self _))]
  rw [show ga a (pt X Y Z) p = exp (-(a*Numerics.d2 x y z X Y Z))*exp (u-a*ds p (pt x y z)) by rw [← exp_add,ga,hu]; congr 1; simp [ds_eq,pt,Numerics.d2]; /-> ⊢ -(a * ((p.ofLp 0 - X) ^ 2 + (p.ofLp 1 - Y) ^ 2 + (p.ofLp 2 - Z) ^ 2)) = -(a * ((x - X) * (x - X) + (y - Y) * (y - Y) + (z - Z) * (z - Z))) + (-(2 * a * ((x - X) * (p.ofLp 0 - x) + (y - Y) * (p.ofLp 1 - y) + (z - Z) * (p.ofLp 2 - z))) - a * ((p.ofLp 0 - x) ^ 2 + (p.ofLp 1 - y) ^ 2 + (p.ofLp 2 - z) ^ 2)) -/ ring]
  have g0 := exp_pos (-(a*Numerics.d2 x y z X Y Z))
  --> g0 : 0 < rexp (-(a * Numerics.d2 x y z X Y Z))  ⊢ (long)
  generalize exp (-(a*Numerics.d2 x y z X Y Z)) = g at *
  --> g : ℝ;  g0 : 0 < g
  --> ⊢ c * (g * rexp (u - a * ds p (pt x y z))) ≤ (if 0 < c then c * g * (rexp (2 * a * h * (|x - X| + |y - Y| + |z - Z|)) - 2 * a * h * (|x - X| + |y - Y| + |z - Z|)) else c * g * (1 - 3 * a * h ^ 2)) + 2 * -(c * g * a * (x - X) * (p.ofLp 0 - x) + c * g * a * (y - Y) * (p.ofLp 1 - y) + c * g * a * (z - Z) * (p.ofLp 2 - z))
  split_ifs with s
  --> s : 0 < c
  --> ⊢ c * (g * rexp (u - a * ds p (pt x y z))) ≤ c * g * (rexp (2 * a * h * (|x - X| + |y - Y| + |z - Z|)) - 2 * a * h * (|x - X| + |y - Y| + |z - Z|)) + 2 * -(c * g * a * (x - X) * (p.ofLp 0 - x) + c * g * a * (y - Y) * (p.ofLp 1 - y) + c * g * a * (z - Z) * (p.ofLp 2 - z))
  · linear_combination (c*g)*(b+exp_le_exp.2 (sub_le_self u (mul_nonneg a0 (ds_nn p (pt x y z)))))+c*g*hu
  --> s : ¬0 < c  ⊢ … ≤ c * g * (1 - 3 * a * h ^ 2) + …
  · have : 0 ≤ -c := by linarith
    linear_combination (-c*g)*(add_one_le_exp (u-a*ds p (pt x y z))+a*d)+c*g*hu
open Numerics (ns bad og orr np gn nu) in
lemma bad_ok {k} (hk : k<12) {x y z h} (H : bad x y z h = 0) : cell k x y z h<oC k := by
  simp only [bad] at H
  have H := sum_eq_zero_iff.1 H k (mem_range.2 hk)
  simp only [ite_eq_left_iff,one_ne_zero,imp_false,not_not] at H
  refine lt_of_eq_of_lt ?_ H
  have e (l) (hl : l<ns) : oc k l = oc 0 l ∧ oa k l = oa 0 l ∧ ox k l = ox 0 l ∧ oy k l = oy 0 l ∧ oz k l = oz 0 l := by
    unfold ns at hl; /-> hl : l < np + gn 1 -/ simp [oc,oa,ox,oy,oz,hl,hk]
  simp only [cell,show no = ns+nu 2 from rfl,sum_range_add _ ns,og,orr]
  rw [show ∀ a b c d a' b' c' d' p q r s : ℝ, a=a' → b=b' → c=c' → d=d' → (a+p+2*h*(|b+q|+|c+r|+|d+s|) = a'+p+2*h*(|b'+q|+|c'+r|+|d'+s|)) by intros; /-> a✝³ : a✝⁴ = a'✝;  a✝² : b✝ = b'✝;  a✝¹ : c✝ = c'✝;  a✝ : d✝ = d'✝  ⊢ a✝⁴ + p✝ + 2 * h * (|b✝ + q✝| + |c✝ + r✝| + |d✝ + s✝|) = a'✝ + p✝ + 2 * h * (|b'✝ + q✝| + |c'✝ + r✝| + |d'✝ + s✝|) -/ simp only [*]]
  all_goals exact rcg fun l hl => by simp only [e l hl]
lemma tree_ok {k j} (hj : k=12 ∧ j=12 ∨ k<12 ∧ j=13) (a0 : ∀ l<no, 0 ≤ oa k l) (p : Space) (d) : ∀ x y z h, |p 0-x| ≤ h → |p 1-y| ≤ h → |p 2-z| ≤ h → tree j d x y z h ≠ 0 → OF k p ≤ oC k := by
  induction d with
  --> ⊢ ∀ (x : (fun x => ℝ) 0) (y : (fun x => ℝ) 1) (z : (fun x => ℝ) 2) (h : (fun x => ℝ) 0), |p.ofLp 0 - x| ≤ h → |p.ofLp 1 - y| ≤ h → |p.ofLp 2 - z| ≤ h → tree j 0 x y z h ≠ 0 → OF k p ≤ oC k
  | zero => intro x y z h _ _ _; rw [tree]; simp
  | succ d ih =>
    --> ih : ∀ (x : (fun x => ℝ) 0) (y : (fun x => ℝ) 1) (z : (fun x => ℝ) 2) (h : (fun x => ℝ) 0), |p.ofLp 0 - x| ≤ h → |p.ofLp 1 - y| ≤ h → |p.ofLp 2 - z| ≤ h → tree j d x y z h ≠ 0 → OF k p ≤ oC k
    --> ⊢ ∀ (x : (fun x => ℝ) 0) (y : (fun x => ℝ) 1) (z : (fun x => ℝ) 2) (h : (fun x => ℝ) 0), |p.ofLp 0 - x| ≤ h → |p.ofLp 1 - y| ≤ h → |p.ofLp 2 - z| ≤ h → tree j (d + 1) x y z h ≠ 0 → OF k p ≤ oC k
    intro x y z h hx hy hz; rw [tree,if_neg (by simp)]
    --> x y z h : ℝ;  hx : |p.ofLp 0 - x| ≤ h;  hy : |p.ofLp 1 - y| ≤ h;  hz : |p.ofLp 2 - z| ≤ h
    --> ⊢ (if if j = 12 then cell j x y z h < oC j else Numerics.bad x y z h = 0 then 1 else if d + 1 < 34 then ∏ i ∈ range 8, tree j (d + 1 - 1) (x + (↑(i % 2) - 1 / 2) * h) (y + (↑(i / 2 % 2) - 1 / 2) * h) (z + (↑(i / 4) - 1 / 2) * h) (h / 2) else ∏ a ∈ range 2, ∏ b ∈ range 2, ∏ c ∈ range 2, tree j (d + 1 - 1) (x + (↑a - 1 / 2) * h) (y + (↑b - 1 / 2) * h) (z + (↑c - 1 / 2) * h) (h / 2)) ≠ 0 → OF k p ≤ oC k
    by_cases c : (if j=12 then cell j x y z h<oC j else Numerics.bad x y z h = 0)
    --> c : if j = 12 then cell j x y z h < oC j else Numerics.bad x y z h = 0
    · refine fun _ => (cell_ok a0 hx hy hz).trans (le_of_lt ?_)
      --> x✝ : (if if j = 12 then cell j x y z h < oC j else Numerics.bad x y z h = 0 then 1 else if d + 1 < 34 then ∏ i ∈ range 8, tree j (d + 1 - 1) (x + (↑(i % 2) - 1 / 2) * h) (y + (↑(i / 2 % 2) - 1 / 2) * h) (z + (↑(i / 4) - 1 / 2) * h) (h / 2) else ∏ a ∈ range 2, ∏ b ∈ range 2, ∏ c ∈ range 2, tree j (d + 1 - 1) (x + (↑a - 1 / 2) * h) (y + (↑b - 1 / 2) * h) (z + (↑c - 1 / 2) * h) (h / 2)) ≠ 0
      --> ⊢ cell k x y z h < oC k
      rcases hj with ⟨rfl,rfl⟩|⟨k1,rfl⟩
      --> a0 : ∀ l < no, 0 ≤ oa 12 l;  c : if 12 = 12 then cell 12 x y z h < oC 12 else Numerics.bad x y z h = 0
      --> x✝ : (if if 12 = 12 then cell 12 x y z h < oC 12 else Numerics.bad x y z h = 0 then 1 else if d + 1 < 34 then ∏ i ∈ range 8, tree 12 (d + 1 - 1) (x + (↑(i % 2) - 1 / 2) * h) (y + (↑(i / 2 % 2) - 1 / 2) * h) (z + (↑(i / 4) - 1 / 2) * h) (h / 2) else ∏ a ∈ range 2, ∏ b ∈ range 2, ∏ c ∈ range 2, tree 12 (d + 1 - 1) (x + (↑a - 1 / 2) * h) (y + (↑b - 1 / 2) * h) (z + (↑c - 1 / 2) * h) (h / 2)) ≠ 0
      --> ih : ∀ (x : (fun x => ℝ) 0) (y : (fun x => ℝ) 1) (z : (fun x => ℝ) 2) (h : (fun x => ℝ) 0), |p.ofLp 0 - x| ≤ h → |p.ofLp 1 - y| ≤ h → |p.ofLp 2 - z| ≤ h → tree 12 d x y z h ≠ 0 → OF 12 p ≤ oC 12
      --> ⊢ cell 12 x y z h < oC 12
      · simpa using c
      --> k1 : k < 12
      --> ih : ∀ (x : (fun x => ℝ) 0) (y : (fun x => ℝ) 1) (z : (fun x => ℝ) 2) (h : (fun x => ℝ) 0), |p.ofLp 0 - x| ≤ h → |p.ofLp 1 - y| ≤ h → |p.ofLp 2 - z| ≤ h → tree 13 d x y z h ≠ 0 → OF k p ≤ oC k
      --> c : if 13 = 12 then cell 13 x y z h < oC 13 else Numerics.bad x y z h = 0
      --> x✝ : (if if 13 = 12 then cell 13 x y z h < oC 13 else Numerics.bad x y z h = 0 then 1 else if d + 1 < 34 then ∏ i ∈ range 8, tree 13 (d + 1 - 1) (x + (↑(i % 2) - 1 / 2) * h) (y + (↑(i / 2 % 2) - 1 / 2) * h) (z + (↑(i / 4) - 1 / 2) * h) (h / 2) else ∏ a ∈ range 2, ∏ b ∈ range 2, ∏ c ∈ range 2, tree 13 (d + 1 - 1) (x + (↑a - 1 / 2) * h) (y + (↑b - 1 / 2) * h) (z + (↑c - 1 / 2) * h) (h / 2)) ≠ 0
      · exact bad_ok k1 (by simpa using c)
    --> c : ¬if j = 12 then cell j x y z h < oC j else Numerics.bad x y z h = 0
    rw [if_neg c]
    --> ⊢ (if d + 1 < 34 then … else …) ≠ 0 → OF k p ≤ oC k
    have s {p x : ℝ} (H : |p-x| ≤ h) : ∃ a ∈ range 2, |p-(x+(a-1/2)*h)| ≤ h/2 := by
      rw [abs_le] at H; by_cases p<x
      --> H : -h ≤ p - x ∧ p - x ≤ h;  h✝ : p < x
      · exact ⟨0,by simp,abs_le.2 (by push_cast; /-> ⊢ -(h / 2) ≤ p - (x + (0 - 1 / 2) * h) ∧ p - (x + (0 - 1 / 2) * h) ≤ h / 2 -/ constructor <;> linarith)⟩
      --> H : -h ≤ p - x ∧ p - x ≤ h;  h✝ : ¬p < x
      · exact ⟨1,by simp,abs_le.2 (by push_cast; /-> ⊢ -(h / 2) ≤ p - (x + (1 - 1 / 2) * h) ∧ p - (x + (1 - 1 / 2) * h) ≤ h / 2 -/ constructor <;> linarith)⟩
    obtain ⟨a,a1,a2⟩ := s hx; obtain ⟨b,b1,b2⟩ := s hy; obtain ⟨c,c1,c2⟩ := s hz
    --> a : ℕ;  a1 : a ∈ range 2;  a2 : |p.ofLp 0 - (x + (↑a - 1 / 2) * h)| ≤ h / 2;  b : ℕ;  b1 : b ∈ range 2
    --> b2 : |p.ofLp 1 - (y + (↑b - 1 / 2) * h)| ≤ h / 2;  c : ℕ;  c1 : c ∈ range 2
    --> c2 : |p.ofLp 2 - (z + (↑c - 1 / 2) * h)| ≤ h / 2
    split_ifs <;> simp only [prod_ne_zero_iff] <;> refine fun H => ih _ _ _ _ a2 b2 c2 ?_
    --> h✝ : d + 1 < 34
    --> H : ∀ a ∈ range 8, tree j (d + 1 - 1) (x + (↑(a % 2) - 1 / 2) * h) (y + (↑(a / 2 % 2) - 1 / 2) * h) (z + (↑(a / 4) - 1 / 2) * h) (h / 2) ≠ 0
    --> ⊢ tree j d (x + (↑a - 1 / 2) * h) (y + (↑b - 1 / 2) * h) (z + (↑c - 1 / 2) * h) (h / 2) ≠ 0
    · rw [mem_range] at a1 b1 c1
      --> a1 : a < 2;  b1 : b < 2;  c1 : c < 2
      have := H (a+2*b+4*c) (mem_range.2 (by omega))
      --> this : tree j (d + 1 - 1) (x + (↑((a + 2 * b + 4 * c) % 2) - 1 / 2) * h) (y + (↑((a + 2 * b + 4 * c) / 2 % 2) - 1 / 2) * h) (z + (↑((a + 2 * b + 4 * c) / 4) - 1 / 2) * h) (h / 2) ≠ 0
      rwa [show (a+2*b+4*c)%2 = a by omega,show (a+2*b+4*c)/2%2 = b by omega,show (a+2*b+4*c)/4 = c by omega] at this
    --> h✝ : ¬d + 1 < 34
    --> H : ∀ a ∈ range 2, ∀ a_2 ∈ range 2, ∀ a_4 ∈ range 2, tree j (d + 1 - 1) (x + (↑a - 1 / 2) * h) (y + (↑a_2 - 1 / 2) * h) (z + (↑a_4 - 1 / 2) * h) (h / 2) ≠ 0
    --> ⊢ tree j d (x + (↑a - 1 / 2) * h) (y + (↑b - 1 / 2) * h) (z + (↑c - 1 / 2) * h) (h / 2) ≠ 0
    · exact H a a1 b b1 c c1
lemma oct_ok {k j} (hj : k=12 ∧ j=12 ∨ k<12 ∧ j=13) (a : ∀ l<no, 0 ≤ oa k l ∧ |ox k l| ≤ 8 ∧ |oy k l| ≤ 8 ∧ |oz k l| ≤ 8) (b : ∑ l ∈ range no, max (oc k l) 0*exp (-(oa k l*3136)) ≤ oC k ∧ 0<tree j 40 0 0 0 64) (p) : OF k p ≤ oC k := by
  by_cases h : |p 0| ≤ 64 ∧ |p 1| ≤ 64 ∧ |p 2| ≤ 64
  --> h : |p.ofLp 0| ≤ 64 ∧ |p.ofLp 1| ≤ 64 ∧ |p.ofLp 2| ≤ 64
  · exact tree_ok hj (fun l h => (a l h).1) p _ _ _ _ _ (by simp [h]) (by simp [h]) (by simp [h]) b.2.ne'
  --> h : ¬(|p.ofLp 0| ≤ 64 ∧ |p.ofLp 1| ≤ 64 ∧ |p.ofLp 2| ≤ 64)
  refine le_trans (rle fun l hl => ?_) b.1
  --> l : ℕ;  hl : l < no
  --> ⊢ oc k l * ga (oa k l) (pt (ox k l) (oy k l) (oz k l)) p ≤ max (oc k l) 0 * rexp (-(oa k l * 3136))
  obtain ⟨a0,a1,a2,a3⟩ := a l hl
  --> a0 : 0 ≤ oa k l;  a1 : |ox k l| ≤ 8;  a2 : |oy k l| ≤ 8;  a3 : |oz k l| ≤ 8
  unfold ga; gcongr; /-> ⊢ oc k l ≤ max (oc k l) 0 -/ exact le_max_left _ _
  --> ⊢ 3136 ≤ ds p (pt (ox k l) (oy k l) (oz k l))
  contrapose! h; simp [ds_eq,pt] at h
  --> h : (p.ofLp 0 - ox k l) ^ 2 + (p.ofLp 1 - oy k l) ^ 2 + (p.ofLp 2 - oz k l) ^ 2 < 3136
  --> ⊢ |p.ofLp 0| ≤ 64 ∧ |p.ofLp 1| ≤ 64 ∧ |p.ofLp 2| ≤ 64
  have s {p x : ℝ} (u : |x| ≤ 8) (v : (p-x)^2 ≤ 56^2) : |p| ≤ 64 := by linarith [abs_le_of_sq_le_sq v (by norm_num),abs_sub_abs_le_abs_sub p x]
  refine ⟨s a1 ?_,s a2 ?_,s a3 ?_⟩ <;> linarith [sq_nonneg (p 0-ox k l),sq_nonneg (p 1-oy k l),sq_nonneg (p 2-oz k l)]
end

def bq (n : ℕ) (x : ℕ → ℝ) (M : ℕ → ℕ → ℝ) (y : ℕ → ℝ) := ∑ i ∈ range n, ∑ j ∈ range n, x i*M i j*y j
def lcm' (n : ℕ) (x : ℕ → ℝ) (f : ℕ → SS) : SS := ∑ i ∈ range n, x i•f i
lemma B_l (B : BF) (n x f g) : B (lcm' n x f) g = ∑ i ∈ range n, x i*B (f i) g := by simp [lcm']
lemma B_r (B : BF) (n x f g) : B g (lcm' n x f) = ∑ i ∈ range n, x i*B g (f i) := by simp [lcm']
lemma B_q (B : BF) {n M f g} (h : ∀ i<n, ∀ j<n, M i j = B (f i) (g j)) (x y) : bq n x M y = B (lcm' n x f) (lcm' n y g) := by
  rw [B_l]; refine rcg fun i hi => ?_; rw [B_r,mul_sum]; refine rcg fun j hj => ?_; rw [h i hi j hj]; /-> i : ℕ;  hi : i < n;  j : ℕ;  hj : j < n  ⊢ x i * (B (f i)) (g j) * y j = x i * (y j * (B (f i)) (g j)) -/ ring
lemma bq_add (n x M N y) : bq n x (fun i j => M i j+N i j) y = bq n x M y+bq n x N y := by simp only [bq,← sum_add_distrib]; /-> ⊢ ∑ x_1 ∈ range n, ∑ x_2 ∈ range n, x x_1 * (M x_1 x_2 + N x_1 x_2) * y x_2 = ∑ x_1 ∈ range n, ∑ x_2 ∈ range n, (x x_1 * M x_1 x_2 * y x_2 + x x_1 * N x_1 x_2 * y x_2) -/ sring
lemma bq_sub (n x M N y) : bq n x (fun i j => M i j-N i j) y = bq n x M y-bq n x N y := by simp only [bq,← sum_sub_distrib]; /-> ⊢ ∑ x_1 ∈ range n, ∑ x_2 ∈ range n, x x_1 * (M x_1 x_2 - N x_1 x_2) * y x_2 = ∑ x_1 ∈ range n, ∑ x_2 ∈ range n, (x x_1 * M x_1 x_2 * y x_2 - x x_1 * N x_1 x_2 * y x_2) -/ sring
lemma bq_mul (n x c M y) : bq n x (fun i j => c*M i j) y = c*bq n x M y := by simp only [bq,mul_sum]; /-> ⊢ ∑ x_1 ∈ range n, ∑ x_2 ∈ range n, x x_1 * (c * M x_1 x_2) * y x_2 = ∑ x_1 ∈ range n, ∑ i ∈ range n, c * (x x_1 * M x_1 i * y i) -/ sring
lemma bq_div (n x c M y) : bq n x (fun i j => M i j/c) y = bq n x M y/c := by simp only [bq,sum_div]; /-> ⊢ ∑ x_1 ∈ range n, ∑ x_2 ∈ range n, x x_1 * (M x_1 x_2 / c) * y x_2 = ∑ x_1 ∈ range n, ∑ i ∈ range n, x x_1 * M x_1 i * y i / c -/ sring
lemma lsw (n m) (x y : ℕ → ℝ) (A : ℕ → ℕ → ℝ) : ∑ i ∈ range n, x i*∑ a ∈ range m, y a*A a i = ∑ a ∈ range m, y a*∑ i ∈ range n, x i*A a i := by simp only [mul_sum]; rw [sum_comm]; /-> ⊢ ∑ y_1 ∈ range m, ∑ x_1 ∈ range n, x x_1 * (y y_1 * A y_1 x_1) = ∑ x_1 ∈ range m, ∑ i ∈ range n, y x_1 * (x i * A x_1 i) -/ sring
lemma bq_out (n m x) (A B : ℕ → ℕ → ℝ) : bq n x (fun i j => ∑ a ∈ range m, A a i*B a j) x = ∑ a ∈ range m, (∑ i ∈ range n, x i*A a i)*∑ i ∈ range n, x i*B a i := by
  simp only [sum_mul_sum]; rw [sum_comm]; refine rcg fun i _ => ?_; rw [sum_comm]; simp only [mul_sum,sum_mul]; /-> i : ℕ;  x✝ : i < n  ⊢ ∑ x_1 ∈ range n, ∑ i_1 ∈ range m, x i * (A i_1 i * B i_1 x_1) * x x_1 = ∑ y ∈ range n, ∑ x_1 ∈ range m, x i * A x_1 i * (x y * B x_1 y) -/ sring
lemma bq_sand (n m x) (A R : ℕ → ℕ → ℝ) : bq n x (fun i j => ∑ a ∈ range m, A a i*∑ b ∈ range m, R a b*A b j) x = bq m (fun a => ∑ i ∈ range n, x i*A a i) R (fun a => ∑ i ∈ range n, x i*A a i) := by
  rw [bq_out]; refine rcg fun a _ => ?_; rw [lsw,mul_sum]; /-> a : ℕ;  x✝ : a < m  ⊢ ∑ i ∈ range m, (∑ i ∈ range n, x i * A a i) * (R a i * ∑ i_1 ∈ range n, x i_1 * A i i_1) = ∑ j ∈ range m, … a * R a j * (fun a => ∑ i ∈ range n, x i * A a i) j -/ sring
lemma proj_ex (B : BF) (sy : ∀ f g, B f g = B g f) (nn : ∀ f, 0 ≤ B f f) (φ : ℕ → SS) (n) : ∀ f, ∃ x, ∀ i<n, B (φ i) (f-lcm' n x φ) = 0 := by
  induction n with
  --> ⊢ ∀ (f : SS), ∃ x, ∀ i < 0, (B (φ i)) (f - lcm' 0 x φ) = 0
  | zero => simp
  | succ n ih =>
    --> ih : ∀ (f : SS), ∃ x, ∀ i < n, (B (φ i)) (f - lcm' n x φ) = 0
    --> ⊢ ∀ (f : SS), ∃ x, ∀ i < n + 1, (B (φ i)) (f - lcm' (n + 1) x φ) = 0
    intro f; obtain ⟨x,hx⟩ := ih f; obtain ⟨y,hy⟩ := ih (φ n)
    --> f : SS;  x : ℕ → ℝ;  hx : ∀ i < n, (B (φ i)) (f - lcm' n x φ) = 0;  y : ℕ → ℝ
    --> hy : ∀ i < n, (B (φ i)) (φ n - lcm' n y φ) = 0
    generalize hq : f-lcm' n x φ = q at hx
    --> q : SS;  hq : f - lcm' n x φ = q;  hx : ∀ i < n, (B (φ i)) q = 0
    generalize hr : φ n-lcm' n y φ = r at hy
    --> r : SS;  hr : φ n - lcm' n y φ = r;  hy : ∀ i < n, (B (φ i)) r = 0
    obtain ⟨t,ht⟩ : ∃ t, B r q = t*B r r := by
      by_cases z : B r r = 0
      --> z : (B r) r = 0
      · have := discrim_le_zero (a:=0) (b:=2*B r q) (c:=B q q) fun t => by have := nn (q+t•r); simp [z,sy q r] at this; /-> t : ℝ;  this : 0 ≤ (B q) q + t * (B r) q + t * (B r) q  ⊢ 0 ≤ 0 * (t * t) + 2 * (B r) q * t + (B q) q -/ linarith
        --> this : discrim 0 (2 * (B r) q) ((B q) q) ≤ 0
        exact ⟨0,by simpa [discrim] using this⟩
      --> z : ¬(B r) r = 0
      · exact ⟨_,(div_mul_cancel₀ _ z).symm⟩
    use fun i => if i=n then t else x i-t*y i
    --> ⊢ ∀ i < n + 1, (B (φ i)) (f - lcm' (n + 1) (fun i => if i = n then t else x i - t * y i) φ) = 0
    rw [lcm',sum_range_succ,rcg (g:=fun i => x i•φ i-t•y i•φ i) fun i hi => by simp [hi.ne,sub_smul,mul_smul],sum_sub_distrib,← smul_sum,if_pos rfl,show f-_ = q-t•r by rw [← hq,← hr]; simp only [lcm']; /-> ⊢ … = f - ∑ i ∈ range n, x i • φ i - t • (φ n - ∑ i ∈ range n, y i • φ i) -/ module]
    --> ⊢ ∀ i < n + 1, (B (φ i)) (q - t • r) = 0
    have o (i) (hi : i<n) : B (φ i) (q-t•r) = 0 := by simp [hx i hi,hy i hi]
    intro i hi; obtain hi|rfl := Nat.lt_succ_iff_lt_or_eq.1 hi; /-> i : ℕ;  hi✝ : i < n + 1;  hi : i < n -/ exact o i hi
    --> i : ℕ;  ih : ∀ (f : SS), ∃ x, ∀ i_1 < i, (B (φ i_1)) (f - lcm' i x φ) = 0;  hq : f - lcm' i x φ = q
    --> hx : ∀ i_1 < i, (B (φ i_1)) q = 0;  hr : φ i - lcm' i y φ = r;  hy : ∀ i_1 < i, (B (φ i_1)) r = 0
    --> o : ∀ i_1 < i, (B (φ i_1)) (q - t • r) = 0;  hi : i < i + 1
    rw [sub_eq_iff_eq_add.1 hr,LinearMap.map_add₂,B_l,sum_eq_zero fun j hj => by rw [o j (mem_range.1 hj),mul_zero]]; /-> ⊢ (B r) (q - t • r) + 0 = 0 -/ simp [ht]
lemma chord {a D t : ℝ} (a0 : 0 ≤ a) (t0 : 0 ≤ t) (t1 : t ≤ 1) {s u v : ℝ} (h : s = (1-t)*u+t*v-t*(1-t)*D^2) : exp (-(a*s)) ≤ exp (a*D^2/4)*((1-t)*exp (-(a*u))+t*exp (-(a*v))) := by
  have := convexOn_exp.2 (Set.mem_univ (-(a*u))) (Set.mem_univ (-(a*v))) (sub_nonneg.2 t1) t0 (by ring)
  --> this : rexp ((1 - t) • -(a * u) + t • -(a * v)) ≤ (1 - t) • rexp (-(a * u)) + t • rexp (-(a * v))
  simp only [smul_eq_mul] at this
  --> this : rexp ((1 - t) * -(a * u) + t * -(a * v)) ≤ (1 - t) * rexp (-(a * u)) + t * rexp (-(a * v))
  grw [← this,← exp_add,h]; rw [exp_le_exp]; /-> ⊢ -(a * ((1 - t) * u + t * v - t * (1 - t) * D ^ 2)) ≤ a * D ^ 2 / 4 + ((1 - t) * -(a * u) + t * -(a * v)) -/ linarith [mul_nonneg a0 (sq_nonneg (D*(t-1/2)))]
end
section
open Numerics hiding vol hm mid cou ov kn
def Nu (t : ℝ) (A : ℕ) := pt (nx A) (ny A) (nz t A)
lemma Nu_st {A} (h : A<3) (t) : Nu t A = Nu 0 A := by interval_cases A <;> simp [Nu,nz]
def PB (i : ℕ) := pt (px i) (py i) (pz i)
def ph (i : ℕ) := gs (be i) (PB i)
def PU (g l : ℕ) := pt (ux g l) (uy g l) (uz g l)
def UG (g : ℕ) (x : Space) := ∑ l ∈ range (gn g), gco g l*ga (gex g l) (PU g l) x
def PR (g i l : ℕ) := pt (rx g i l) (ry g i l) (rz g i l)
def rf (g i : ℕ) := lcm' (gn g) (fun l => Numerics.rw g i l/vol (ra g i l)) fun l => gs (ra g i l) (PR g i l)
def vv (k m : ℕ) := lcm' nb (VV k m) ph
def cc (A : ℕ) := lcm' 6 (fun p => cn*cg p) fun p => gs (ca p) (Nu 0 A)
lemma lc_ap (n x f p) : lcm' n x f p = ∑ i ∈ range n, x i*f i p := by simp [lcm']
lemma psd_bq {n M} (h : psd n M) (x) : 0 ≤ bq n x M x := h x
def Ort (q : SS) := ∀ i<nb, BK (ph i) q+kap*BS (ph i) q = 0
section
variable (hF : Facts)
include hF
lemma be_pos {i} (h : i<nb) : 0<be i := ((hF.2.2.2.2.2.2.2.2.2.2.2.2.2.1) i h).1
lemma gex_nn {g l} (h : l<gn g) : 0 ≤ gex g l := by
  unfold gex gn at *
  --> h : l < nu (min g 2)  ⊢ 0 ≤ ua (min g 2) l
  rcases e : min g 2 with _|b <;> rw [e] at h
  --> h : l < nu 0;  e : min g 2 = 0  ⊢ 0 ≤ ua 0 l
  · rw [(hF.2.2.2.2.2.2.2.2.2.2.2.2.1).1] at h; /-> h : l < 1 -/ rw [show l=0 by omega,(hF.2.2.2.2.2.2.2.2.2.2.2.2.1).2.2]
  --> b : ℕ;  h : l < nu (b + 1);  e : min g 2 = b + 1  ⊢ 0 ≤ ua (b + 1) l
  · exact ((hF.2.2.2.2.2.2.2.2.2.2.2.1) b (by omega) l h).1.le
lemma ra_pos {g i l} (hi : i<nb) (h : l<gn g) : 0<ra g i l := add_pos_of_nonneg_of_pos (gex_nn hF h) (be_pos hF hi)
lemma rf_ap (g) {i} (hi : i<nb) (x) : rf g i x = UG g x*ph i x := by
  rw [rf,lc_ap,UG,sum_mul]; refine rcg fun l hl => ?_
  --> l : ℕ;  hl : l < gn g
  --> ⊢ rw g i l / vol (ra g i l) * (gs (ra g i l) (PR g i l)) x = gco g l * ga (gex g l) (PU g l) x * (ph i) x
  have p := ra_pos hF hi hl
  --> p : 0 < ra g i l
  rw [gs_ap p,ph,gs_ap (be_pos hF hi),Numerics.rw,nvol,mul_div_cancel_right₀ _ (vol_pos p).ne',mul_assoc,mul_assoc,ga_mul p,d2_pt,PR,rx,ry,rz,mid_pt]; /-> ⊢ gco g l * (rexp (-(Numerics.hm (gex g l) (be i) * ds (pt (ux g l) (uy g l) (uz g l)) (pt (px i) (py i) (pz i)))) * ga (ra g i l) (mid (gex g l) (pt (ux g l) (uy g l) (uz g l)) (be i) (pt (px i) (py i) (pz i))) x) = gco g l * (ga (hm (gex g l) (be i)) (PB i) (PU g l) * ga (gex g l + be i) (mid (gex g l) (PU g l) (be i) (PB i)) x) -/ rfl
lemma rf0 {i} (hi : i<nb) : rf 0 i = ph i := by ext x; /-> x : Space  ⊢ (rf 0 i) x = (ph i) x -/ simp [rf_ap hF 0 hi,UG,gn,gco,gex,(hF.2.2.2.2.2.2.2.2.2.2.2.2.1)]
lemma UM_eq (g) : ∀ i<nb, ∀ j<nb, UM g i j = BS (rf g i) (ph j) := fun i hi j hj => by
  --> ⊢ UM g i j = (BS (rf g i)) (ph j)
  rw [rf,B_l]; refine rcg fun l hl => ?_
  --> l : ℕ;  hl : l < gn g
  --> ⊢ rw g i l / Numerics.vol (ra g i l) * Numerics.ov (ra g i l) (be j) (d2 (rx g i l) (ry g i l) (rz g i l) (px j) (py j) (pz j)) = rw g i l / vol (ra g i l) * (BS (gs (ra g i l) (PR g i l))) (ph j)
  rw [ph,S_gs (ra_pos hF hi hl) (be_pos hF hj),d2_pt]; /-> ⊢ rw g i l / Numerics.vol (ra g i l) * Numerics.ov (ra g i l) (be j) (ds (pt (rx g i l) (ry g i l) (rz g i l)) (pt (px j) (py j) (pz j))) = rw g i l / vol (ra g i l) * ov (ra g i l) (PR g i l) (be j) (PB j) -/ rfl
lemma U0_eq : ∀ i<nb, ∀ j<nb, UM 0 i j = BS (ph i) (ph j) := fun i hi j hj => by rw [UM_eq hF 0 i hi j hj,rf0 hF hi]
lemma DX_eq (g) : ∀ i<nb, ∀ j<nb, DX g i j = BD (rf g i) (ph j) := fun i hi j hj => by
  --> ⊢ DX g i j = (BD (rf g i)) (ph j)
  rw [rf,B_l,DX,sum_div]; refine rcg fun l hl => ?_
  --> l : ℕ;  hl : l < gn g
  --> ⊢ rw g i l * Numerics.vol (be j) * Numerics.cou (Numerics.hm (ra g i l) (be j)) (d2 (rx g i l) (ry g i l) (rz g i l) (px j) (py j) (pz j)) / (4 * π) = rw g i l / vol (ra g i l) * (BD (gs (ra g i l) (PR g i l))) (ph j)
  have p := ra_pos hF hi hl
  --> p : 0 < ra g i l
  have := vol_pos p
  --> this : 0 < vol (ra g i l)
  rw [ph,D_gs p (be_pos hF hj),d2_pt,nhm,ncou (hm_pos p (be_pos hF hj)),er,nvol,PR,PB]; /-> ⊢ rw g i l * vol (be j) * cou (hm (ra g i l) (be j)) (ds (pt (rx g i l) (ry g i l) (rz g i l)) (pt (px j) (py j) (pz j))) / (4 * π) = rw g i l / vol (ra g i l) * (vol (ra g i l) * vol (be j) * cou (hm (ra g i l) (be j)) (ds (pt (rx g i l) (ry g i l) (rz g i l)) (pt (px j) (py j) (pz j))) / (4 * π)) -/ field_simp
lemma RR_eq (g) : ∀ i<nb, ∀ j<nb, (if j ≤ i then RR g i j else RR g j i) = BD (rf g i) (rf g j) := by
  have H (i j) (hi : i<nb) (h : j ≤ i) : RR g i j = BD (rf g i) (rf g j) := by
    rw [RR,if_pos h,rf,B_l,sum_div]; refine rcg fun l hl => ?_
    --> l : ℕ;  hl : l < gn g
    --> ⊢ (rw g i l * ∑ m ∈ range (gn g), rw g j m * Numerics.cou (Numerics.hm (ra g i l) (ra g j m)) (d2 (rx g i l) (ry g i l) (rz g i l) (rx g j m) (ry g j m) (rz g j m))) / (4 * π) = rw g i l / vol (ra g i l) * (BD (gs (ra g i l) (PR g i l))) (rf g j)
    rw [rf,B_r,mul_sum,mul_sum,sum_div]; refine rcg fun m k => ?_
    --> m : ℕ;  k : m < gn g
    --> ⊢ rw g i l * (rw g j m * …) / (4 * π) = rw g i l / vol (ra g i l) * (rw g j m / vol (ra g j m) * (BD (gs (ra g i l) (PR g i l))) (gs (ra g j m) (PR g j m)))
    have p := ra_pos hF hi hl
    --> p : 0 < ra g i l
    have q := ra_pos hF (h.trans_lt hi) k
    --> q : 0 < ra g j m
    have := vol_pos p; have := vol_pos q
    --> this✝ : 0 < vol (ra g i l);  this : 0 < vol (ra g j m)
    rw [D_gs p q,d2_pt,nhm,ncou (hm_pos p q),er,PR,PR]; /-> ⊢ rw g i l * (rw g j m * cou (hm (ra g i l) (ra g j m)) (ds (pt (rx g i l) (ry g i l) (rz g i l)) (pt (rx g j m) (ry g j m) (rz g j m)))) / (4 * π) = rw g i l / vol (ra g i l) * (rw g j m / vol (ra g j m) * (vol (ra g i l) * vol (ra g j m) * cou (hm (ra g i l) (ra g j m)) (ds (pt (rx g i l) (ry g i l) (rz g i l)) (pt (rx g j m) (ry g j m) (rz g j m))) / (4 * π))) -/ field_simp
  intro i hi j hj; split_ifs with h; exact H i j hi h; /-> i : ℕ;  hi : i < nb;  j : ℕ;  hj : j < nb;  h : ¬j ≤ i  ⊢ RR g j i = (BD (rf g i)) (rf g j) -/ rw [D_comm,H j i hj (by omega)]
lemma KM_eq : ∀ i<nb, ∀ j<nb, KM i j = BK (ph i) (ph j) := fun i hi j hj => by
  --> ⊢ KM i j = (BK (ph i)) (ph j)
  rw [ph,ph,K_gs (be_pos hF hi) (be_pos hF hj),KM,d2_pt]; /-> ⊢ Numerics.kn (be i) (be j) (ds (pt (px i) (py i) (pz i)) (pt (px j) (py j) (pz j))) = kn (be i) (PB i) (be j) (PB j) -/ rfl
omit hF in lemma Ort.l {q} (o : Ort q) (x) : BK (lcm' nb x ph) q+kap*BS (lcm' nb x ph) q = 0 := by
  simpa using (B_l (BK+kap•BS) nb x ph q).trans (sum_eq_zero fun i hi => by simp [o i (mem_range.1 hi)])
lemma res_ok (g) {n} (hn : n ≤ nb) (x) {q} (o : Ort q) {t : ℝ} (t0 : 0<t) : 2*BS (lcm' n x (rf g)) q ≤ t*BK q q+bq n x (Res g) x/t := by
  let y (l) := ∑ i ∈ range n, x i*XX g i l
  have e : bq n x (Res g) x = BD (lcm' n x (rf g)) (lcm' n x (rf g))-(2*(kap•BD+BS) (lcm' n x (rf g)) (lcm' nb y ph)-(kap^2•BD+(2*kap)•BS+BK) (lcm' nb y ph) (lcm' nb y ph)) := by
    unfold Res
    --> ⊢ bq n x (fun i j => (if j ≤ i then RR g i j else RR g j i) - ∑ l ∈ range nb, XX g i l * XM g j l) x = …
    rw [bq_sub,B_q BD fun i hi j hj => RR_eq hF g i (by omega) j (by omega)]; congr 1
    --> ⊢ bq n x (fun i j => ∑ l ∈ range nb, XX g i l * XM g j l) x = … - …
    rw [bq_out,B_r,B_l _ nb,mul_sum,← sum_sub_distrib]; refine rcg fun l hl => ?_
    --> l : ℕ;  hl : l < nb
    --> ⊢ (∑ i ∈ range n, x i * XX g i l) * ∑ i ∈ range n, x i * XM g i l = 2 * (y l * ((kap • BD + BS) (lcm' n x (rf g))) (ph l)) - y l * (… (ph l)) (lcm' nb y ph)
    rw [mul_left_comm,← mul_sub]; congr 1
    --> ⊢ ∑ i ∈ range n, x i * XM g i l = 2 * … - …
    rw [B_l,B_r]; simp only [XM,mul_sub,sum_sub_distrib,mul_comm (XX _ _ _)]; rw [lsw,mul_sum]; congr 1 <;> refine rcg fun i hi => ?_
    --> i : ℕ;  hi : i < n  ⊢ x i * (2 * NN g i l) = 2 * (x i * ((kap • BD + BS) (rf g i)) (ph l))
    · simp [NN,DX_eq hF g i (by omega) l hl,UM_eq hF g i (by omega) l hl]; /-> ⊢ x i * (2 * (kap * (BD (rf g i)) (ph l) + (BS (rf g i)) (ph l))) = 2 * (x i * (kap * (BD (rf g i)) (ph l) + (BS (rf g i)) (ph l))) -/ ring
    --> i : ℕ;  hi : i < nb
    --> ⊢ MM l i * ∑ i_1 ∈ range n, x i_1 * XX g i_1 i = y i * ((kap ^ 2 • BD + (2 * kap) • BS + BK) (ph l)) (ph i)
    · simp [MM,DX_eq hF 0 l hl i hi,U0_eq hF l hl i hi,KM_eq hF l hl i hi,rf0 hF hl,y]; /-> ⊢ (kap ^ 2 * (BD (ph l)) (ph i) + 2 * kap * (BS (ph l)) (ph i) + (BK (ph l)) (ph i)) * ∑ i_1 ∈ range n, x i_1 * XX g i_1 i = (∑ i_1 ∈ range n, x i_1 * XX g i_1 i) * (kap ^ 2 * (BD (ph l)) (ph i) + 2 * kap * (BS (ph l)) (ph i) + (BK (ph l)) (ph i)) -/ ring
  have o := o.l y
  --> o : (BK (lcm' nb y ph)) q + kap * (BS (lcm' nb y ph)) q = 0
  rw [e]; generalize lcm' n x (rf g) = r,lcm' nb y ph = c at o ⊢
  --> r c : SS;  o : (BK c) q + kap * (BS c) q = 0
  --> ⊢ 2 * (BS r) q ≤ t * (BK q) q + ((BD r) r - (2 * ((kap • BD + BS) r) c - ((kap ^ 2 • BD + (2 * kap) • BS + BK) c) c)) / t
  have := dual (r-kap•c) (t•q+c)
  --> this : 2 * (BS (r - kap • c)) (t • q + c) ≤ (BK (t • q + c)) (t • q + c) + (BD (r - kap • c)) (r - kap • c)
  simp [K_comm q c,D_comm c r] at this ⊢
  --> this : 2 * (t * (BS r) q + (BS r) c - kap * (t * (BS c) q + (BS c) c)) ≤ t * (t * (BK q) q + (BK c) q) + (t * (BK c) q + (BK c) c) + ((BD r) r - kap * (BD r) c - kap * ((BD r) c - kap * (BD c) c))
  --> ⊢ 2 * (BS r) q ≤ t * (BK q) q + ((BD r) r - (2 * (kap * (BD r) c + (BS r) c) - (kap ^ 2 * (BD c) c + 2 * kap * (BS c) c + (BK c) c))) / t
  rw [← sub_le_iff_le_add',le_div_iff₀ t0]; /-> ⊢ (2 * (BS r) q - t * (BK q) q) * t ≤ (BD r) r - … -/ linear_combination this+2*t*o
lemma res0 {n} (hn : n ≤ nb) (x) {q} (o : Ort q) {t : ℝ} (t0 : 0<t) : 2*∑ i ∈ range n, x i*BS (ph i) q ≤ t*BK q q+bq n x (Res 0) x/t := by
  refine le_trans (le_of_eq ?_) (res_ok hF 0 hn x o t0)
  --> ⊢ 2 * ∑ i ∈ range n, x i * (BS (ph i)) q = 2 * (BS (lcm' n x (rf 0))) q
  rw [B_l]; congr 1; /-> ⊢ ∑ i ∈ range n, x i * (BS (ph i)) q = ∑ i ∈ range n, x i * (BS (rf 0 i)) q -/ exact rcg fun i hi => by rw [rf0 hF (by omega)]
lemma UG_bc (g) : BC (UG g) := BC.sum _ fun l hl => (BC.const _).mul (bc_ga (gex_nn hF (mem_range.1 hl)) _)
lemma qside {k} (hk : k<12) {q} (o : Ort q) : ∫ x, (UG 1 x+UG (k+2) x)*(q x*q x) ≤ al*kap*BS q q+(om+tau 3)*BK q q := by
  have hn : np ≤ nb := (hF.2.1).2.2.2.2.2.2.2.2
  have bp {i} (h : i<np) := be_pos hF (h.trans_le hn)
  --> bp : ∀ {i : ℕ}, i < np → 0 < be i
  have a (k) (h : k<13) (x) : OF k x ≤ oC k := by
    by_cases e : k=12
    --> e : k = 12
    · exact oct_ok (.inl ⟨e,rfl⟩) ((hF.2.2.2.2.2.2.2.2.2.2.2.2.2.2.2.2.2.2.2.2.2.2.2.2.2.2.2.2.2.1) k h) ⟨(hF.2.2.2.2.2.2.2.2.2.2.2.2.2.2.2.2.2.2.2.2.2.2.2.2.2.2.2.2.2.2.1).1 k h,(hF.2.2.2.2.2.2.2.2.2.2.2.2.2.2.2.2.2.2.2.2.2.2.2.2.2.2.2.2.2.2.1).2.1⟩ x
    --> e : ¬k = 12
    · exact oct_ok (.inr ⟨by omega,rfl⟩) ((hF.2.2.2.2.2.2.2.2.2.2.2.2.2.2.2.2.2.2.2.2.2.2.2.2.2.2.2.2.2.1) k h) ⟨(hF.2.2.2.2.2.2.2.2.2.2.2.2.2.2.2.2.2.2.2.2.2.2.2.2.2.2.2.2.2.2.1).1 k h,(hF.2.2.2.2.2.2.2.2.2.2.2.2.2.2.2.2.2.2.2.2.2.2.2.2.2.2.2.2.2.2.1).2.2⟩ x
  have a1 (x) : ∑ l ∈ range np, pw l*ph l x ≤ om := by
    refine le_trans (le_of_eq ?_) ((a 12 (by omega) x).trans_eq (by simp [oC]))
    --> ⊢ ∑ l ∈ range np, pw l * (ph l) x = OF 12 x
    rw [OF,no,add_assoc,sum_range_add]; simp [oc,-ite_mul]
    --> ⊢ ∑ l ∈ range np, pw l * (ph l) x = ∑ x_1 ∈ range np, (if x_1 < np then pw x_1 else 0) * ga (oa 12 x_1) (pt (ox 12 x_1) (oy 12 x_1) (oz 12 x_1)) x
    exact rcg fun l hl => by simp [hl,oa,ox,oy,oz,ph,gs_ap (bp hl),PB]
  have a2 (x) : -∑ l ∈ range np, 2*be l*pw l*ph l x+UG 1 x+UG (k+2) x ≤ al*kap := by
    refine le_trans (le_of_eq ?_) ((a k (by omega) x).trans_eq (by simp [oC,hk]))
    --> ⊢ -∑ l ∈ range np, 2 * be l * pw l * (ph l) x + UG 1 x + UG (k + 2) x = OF k x
    rw [OF,no,sum_range_add,sum_range_add,← sum_neg_distrib,UG,UG,show gn (k+2) = nu 2 by simp [gn]]
    congr 1; congr 1
    --> ⊢ ∑ x_1 ∈ range np, -(2 * be x_1 * pw x_1 * (ph x_1) x) = ∑ x_1 ∈ range np, oc k x_1 * ga (oa k x_1) (pt (ox k x_1) (oy k x_1) (oz k x_1)) x
    all_goals refine rcg fun l hl => ?_
    --> l : ℕ;  hl : l < np
    --> ⊢ -(2 * be l * pw l * (ph l) x) = oc k l * ga (oa k l) (pt (ox k l) (oy k l) (oz k l)) x
    · simp [hl,hk,oc,oa,ox,oy,oz,ph,gs_ap (bp hl),PB]
    --> l : ℕ;  hl : l < gn 1
    --> ⊢ gco 1 l * ga (gex 1 l) (PU 1 l) x = oc k (np + l) * ga (oa k (np + l)) (pt (ox k (np + l)) (oy k (np + l)) (oz k (np + l))) x
    · simp [hl,hk,oc,oa,ox,oy,oz,PU]
    --> l : ℕ;  hl : l < nu 2
    --> ⊢ gco (k + 2) l * ga (gex (k + 2) l) (PU (k + 2) l) x = oc k (np + gn 1 + l) * ga (oa k (np + gn 1 + l)) (pt (ox k (np + gn 1 + l)) (oy k (np + gn 1 + l)) (oz k (np + gn 1 + l))) x
    · simp [hk,oc,oa,ox,oy,oz,PU,show ¬ np+gn 1+l<np by omega,show min k 11 = k by omega]
  have b1 := (HI.rs (n:=np) fun l _ => (hS (ph l) (∑ k, mu (dd k q) (dd k q))).mul (pw l)).le ((hK q q).mul om) fun x => by
    --> x : Space
    --> ⊢ ∑ i ∈ range np, pw i * ((ph i) x * (∑ k, (mu ((dd k) q)) ((dd k) q)) x) ≤ om * ∑ k, ((dd k) q) x * ((dd k) q) x
    simp only [← mul_assoc,← sum_mul,ss_sum,mu_ap]; /-> ⊢ (∑ i ∈ range np, pw i * (ph i) x) * ∑ i, ((dd i) q) x * ((dd i) q) x ≤ om * ∑ i, ((dd i) q) x * ((dd i) q) x -/ exact mul_le_mul_of_nonneg_right (a1 x) (sum_nonneg fun _ _ => mul_self_nonneg _)
  --> b1 : ∑ i ∈ range np, pw i * (BS (ph i)) (∑ k, (mu ((dd k) q)) ((dd k) q)) ≤ om * (BK q) q
  have b2 := (HI.of (((UG_bc hF 1).add (UG_bc hF (k+2))).im (iss q q))).le (((hS q q).mul (al*kap)).add (HI.rs (n:=np) fun l _ => (hS (ph l) (mu q q)).mul (2*be l*pw l))) fun x => by
    --> x : Space  ⊢ … ≤ al * kap * (q x * q x) + ∑ i ∈ range np, 2 * be i * pw i * ((ph i) x * ((mu q) q) x)
    simp only [← mul_assoc,← sum_mul,mu_ap]; /-> ⊢ (UG 1 x + UG (k + 2) x) * q x * q x ≤ al * kap * q x * q x + (∑ i ∈ range np, 2 * be i * pw i * (ph i) x) * q x * q x -/ linear_combination q x^2*a2 x
  --> b2 : ∫ (x : Space), (UG 1 x + UG (k + 2) x) * (q x * q x) ≤ al * kap * (BS q) q + ∑ i ∈ range np, 2 * be i * pw i * (BS (ph i)) ((mu q) q)
  have b3 : ∑ l ∈ range np, (2*be l*pw l*BS (ph l) (mu q q)-PW l*BS (ph l) q*BS (ph l) q) ≤ om*BK q q := le_trans (rle fun l hl => by
    --> l : ℕ;  hl : l < np
    --> ⊢ 2 * be l * pw l * (BS (ph l)) ((mu q) q) - PW l * (BS (ph l)) q * (BS (ph l)) q ≤ pw l * (BS (ph l)) (∑ k, (mu ((dd k) q)) ((dd k) q))
    have := ((hF.2.2.2.2.2.2.2.2.2.2.2.2.2.1) l (by omega)).2
    --> this : 0 ≤ pw l
    simp only [ph,PW,nvol]; linear_combination pw l*poin (bp hl) (PB l) q) b1
  have t0 := ((hF.2.2.2.2.2.2.2.2.2.2.1) 3 (by omega)).2
  --> t0 : 0 < tau 3
  have c1 := res0 hF hn (fun i => PW i*BS (ph i) q) o t0
  --> c1 : 2 * ∑ i ∈ range np, PW i * (BS (ph i)) q * (BS (ph i)) q ≤ tau 3 * (BK q) q + (bq np (fun i => PW i * (BS (ph i)) q) (Res 0) fun i => PW i * (BS (ph i)) q) / tau 3
  have c2 : bq np (fun i => PW i*BS (ph i) q) (Res 0) (fun i => PW i*BS (ph i) q)/tau 3 ≤ ∑ l ∈ range np, PW l*BS (ph l) q*BS (ph l) q := by
    have := psd_bq (hF.2.2.2.2.2.2.2.2.2.2.2.2.2.2.2.2.2.2.2.2.2.2.2.2.2.2.2.2.2.2.2.1) fun i => BS (ph i) q
    --> this : 0 ≤ bq np (fun i => (BS (ph i)) q) (fun i j => (if i = j then tau 3 * PW i else 0) - PW i * Res 0 i j * PW j) fun i => (BS (ph i)) q
    rw [bq_sub,sub_nonneg] at this; rw [div_le_iff₀ t0,sum_mul]
    --> this : (bq np (fun i => (BS (ph i)) q) (fun i j => PW i * Res 0 i j * PW j) fun i => (BS (ph i)) q) ≤ bq np (fun i => (BS (ph i)) q) (fun i j => if i = j then tau 3 * PW i else 0) fun i => (BS (ph i)) q
    --> ⊢ … ≤ ∑ i ∈ range np, PW i * (BS (ph i)) q * (BS (ph i)) q * tau 3
    refine le_trans (le_of_eq (by unfold bq; sring)) (this.trans_eq (rcg fun i hi => by simp [hi]; /-> i : ℕ;  hi : i < np  ⊢ (BS (ph i)) q * (tau 3 * PW i) * (BS (ph i)) q = PW i * (BS (ph i)) q * (BS (ph i)) q * tau 3 -/ ring))
  rw [sum_sub_distrib] at b3; /-> b3 : ∑ x ∈ range np, 2 * be x * pw x * (BS (ph x)) ((mu q) q) - ∑ x ∈ range np, PW x * (BS (ph x)) q * (BS (ph x)) q ≤ om * (BK q) q -/ linarith
lemma SV_eq (k m x) : ∑ i ∈ range nb, x i*SV k m i = BS (vv k m) (lcm' nb x ph) := by
  rw [B_r]; refine rcg fun i hi => ?_; rw [vv,B_l]; congr 1; /-> i : ℕ;  hi : i < nb  ⊢ SV k m i = ∑ i_1 ∈ range nb, VV k m i_1 * (BS (ph i_1)) (ph i) -/ exact rcg fun j hj => by rw [U0_eq hF j hj i hi]
lemma onebody {k} (hk : k<12) {V : Space → ℝ} (R : Space) (P : ℕ → Space) (C : ℝ)
    (H : ∀ᵐ x, ∃ w, 0 ≤ w ∧ w ≤ eT/ds x R ∧ w ≤ eT/ds x R*(exp (2*ax*(r0+DL)^2)*ga ax (Nu (tk k) 3) x^2) ∧ 0 ≤ V x+UG 1 x+UG (k+2) x+∑ A ∈ range 4, eH A/ds x (P A)+w+C)
    (f : SS) {u} (hu : HI (fun x => V x*(f x*f x)) u) : 0 ≤ 1/2*BK f f+u+(al*kap+C)*BS f f+∑ m ∈ range 11, BS (vv k m) f^2 := by
  obtain ⟨-,-,-,e0,-,k0,s0,a0,-⟩ := (hF.2.1)
  --> e0 : 0 ≤ eT;  k0 : 0 < kap;  s0 : 0 < sp;  a0 : 0 < ax
  obtain ⟨x,o⟩ := proj_ex (BK+kap•BS) (fun f g => by simp [K_comm f,S_comm f]) (fun f => add_nonneg (K_nn f) (mul_nonneg k0.le (S_nn f))) ph nb f
  --> x : ℕ → ℝ;  o : ∀ i < nb, ((BK + kap • BS) (ph i)) (f - lcm' nb x ph) = 0
  obtain ⟨φ,hφ⟩ : ∃ φ, lcm' nb x ph = φ := ⟨_,rfl⟩
  obtain ⟨q,rfl⟩ : ∃ q, f = φ+q := ⟨f-φ,by simp⟩
  --> ⊢ 0 ≤ 1 / 2 * (BK (φ + q)) (φ + q) + u + (al * kap + C) * (BS (φ + q)) (φ + q) + ∑ m ∈ range 11, (BS (vv k m)) (φ + q) ^ 2
  rw [hφ,add_sub_cancel_left] at o
  --> o : ∀ i < nb, ((BK + kap • BS) (ph i)) q = 0
  replace o : Ort q := o
  have t0 (i) (h : i<4 := by omega) := ((hF.2.2.2.2.2.2.2.2.2.2.1) i h).2
  --> t0 : ∀ (i : ℕ), autoParam (i < 4) onebody._auto_1_1 → 0 < tau i
  let r (g) := lcm' nb x (rf g)
  have hr (g p) : r g p = UG g p*φ p := by simp only [r,← hφ,lc_ap,mul_sum]; /-> ⊢ ∑ i ∈ range nb, x i * (rf g i) p = ∑ i ∈ range nb, UG g p * (x i * (ph i) p) -/ exact rcg fun i hi => by rw [rf_ap hF g hi]; /-> i : ℕ;  hi : i < nb  ⊢ x i * (UG g p * (ph i) p) = UG g p * (x i * (ph i) p) -/ ring
  have r1 := res_ok hF 1 le_rfl x o (t0 1)
  --> r1 : 2 * (BS (lcm' nb x (rf 1))) q ≤ tau 1 * (BK q) q + bq nb x (Res 1) x / tau 1
  have r2 := res_ok hF (k+2) le_rfl x o (t0 2)
  --> r2 : 2 * (BS (lcm' nb x (rf (k + 2)))) q ≤ tau 2 * (BK q) q + bq nb x (Res (k + 2)) x / tau 2
  have r3 := res0 hF le_rfl (fun j => ∑ m ∈ range 11, BS (vv k m) φ*VV k m j) (q:=-q) (fun i hi => by simp; linarith [o i hi]) (t0 0)
  --> r3 : 2 * ∑ i ∈ range nb, (∑ m ∈ range 11, (BS (vv k m)) φ * VV k m i) * (BS (ph i)) (-q) ≤ tau 0 * (BK (-q)) (-q) + (bq nb (fun j => ∑ m ∈ range 11, (BS (vv k m)) φ * VV k m j) (Res 0) fun j => ∑ m ∈ range 11, (BS (vv k m)) φ * VV k m j) / tau 0
  simp only [mul_comm (∑ m ∈ range 11, _),lsw nb 11] at r3
  --> r3 : 2 * ∑ a ∈ range 11, (BS (vv k a)) φ * ∑ i ∈ range nb, (BS (ph i)) (-q) * VV k a i ≤ …
  simp only [mul_comm _ (VV k _ _),← B_l BS nb] at r3
  --> r3 : 2 * ∑ x ∈ range 11, (BS (vv k x)) φ * (BS (lcm' nb (VV k x) ph)) (-q) ≤ tau 0 * (BK (-q)) (-q) + (bq nb (fun j => ∑ x ∈ range 11, VV k x j * (BS (vv k x)) φ) (Res 0) fun j => ∑ x ∈ range 11, VV k x j * (BS (vv k x)) φ) / tau 0
  have r4 : bq nb x (fun i j => ∑ m ∈ range 11, SV k m i*RS k m j) x = bq nb (fun j => ∑ m ∈ range 11, VV k m j*BS (vv k m) φ) (Res 0) (fun j => ∑ m ∈ range 11, VV k m j*BS (vv k m) φ) := by
    unfold RS; rw [bq_sand]; unfold RV; rw [bq_sand]; /-> ⊢ (bq nb (fun a => ∑ i ∈ range 11, (∑ i_1 ∈ range nb, x i_1 * SV k i i_1) * VV k i a) (Res 0) fun a => ∑ i ∈ range 11, (∑ i_1 ∈ range nb, x i_1 * SV k i i_1) * VV k i a) = … -/ simp only [SV_eq hF,hφ,mul_comm (VV k _ _)]
  let χ := mu (gs ax (Nu (tk k) 3))
  have r5 : bq nb x (KX k) x = BK (χ φ) (χ φ) := by
    rw [B_q BK (f:=fun i => χ (ph i)) (g:=fun i => χ (ph i)),← hφ]
    --> ⊢ (BK (lcm' nb x fun i => χ (ph i))) (lcm' nb x fun i => χ (ph i)) = (BK (χ (lcm' nb x ph))) (χ (lcm' nb x ph))
    · simp only [lcm',map_sum χ,map_smul χ]
    --> ⊢ ∀ i < nb, ∀ j < nb, KX k i j = (BK (χ (ph i))) (χ (ph j))
    intro i hi j hj
    --> i : ℕ;  hi : i < nb;  j : ℕ;  hj : j < nb
    simp only [χ,ph,mu_gs a0 (be_pos hF hi),mu_gs a0 (be_pos hF hj),map_smul,LinearMap.smul_apply,K_gs (add_pos a0 (be_pos hF hi)) (add_pos a0 (be_pos hF hj)),KX,xw,d2_pt,mid_pt]; rfl
  have M := psd_bq ((hF.2.2.2.2.2.2.2.2.2.2.2.2.2.2.2.2.2.2.2.2.2.2.2.2.2.2.2.2.2.2.2.2.2.1) k hk) x
  --> M : 0 ≤ bq nb x (fun i j => al * KM i j + al * kap * UM 0 i j - UM 1 i j - UM (k + 2) i j - cx * KX k i j + ∑ m ∈ range 11, SV k m i * SV k m j - Res 1 i j / tau 1 - Res (k + 2) i j / tau 2 - (∑ m ∈ range 11, SV k m i * RS k m j) / tau 0) x
  simp only [bq_sub,bq_add,bq_mul,bq_div] at M
  --> M : 0 ≤ al * bq nb x KM x + al * kap * bq nb x (UM 0) x - bq nb x (UM 1) x - bq nb x (UM (k + 2)) x - cx * bq nb x (KX k) x + bq nb x (fun i j => ∑ m ∈ range 11, SV k m i * SV k m j) x - bq nb x (Res 1) x / tau 1 - bq nb x (Res (k + 2)) x / tau 2 - bq nb x (fun i j => ∑ m ∈ range 11, SV k m i * RS k m j) x / tau 0
  rw [r4,r5,bq_out,B_q BK (KM_eq hF),B_q BS (U0_eq hF),B_q BS (UM_eq hF 1),B_q BS (UM_eq hF (k+2))] at M
  simp only [SV_eq hF,hφ] at M
  --> M : 0 ≤ al * (BK φ) φ + al * kap * (BS φ) φ - (BS (lcm' nb x (rf 1))) φ - (BS (lcm' nb x (rf (k + 2)))) φ - cx * (BK (χ φ)) (χ φ) + ∑ x ∈ range 11, (BS (vv k x)) φ * (BS (vv k x)) φ - bq nb x (Res 1) x / tau 1 - bq nb x (Res (k + 2)) x / tau 2 - (bq nb (fun j => ∑ m ∈ range 11, VV k m j * (BS (vv k m)) φ) (Res 0) fun j => ∑ m ∈ range 11, VV k m j * (BS (vv k m)) φ) / tau 0
  have I := ((((((hu.add (hS (r 1+r (k+2)) (φ+q+q))).add (.of (((UG_bc hF 1).add (UG_bc hF (k+2))).im (iss q q)))).add (HI.rs (n:=4) fun A _ => (hH (P A) (φ+q)).mul (eH A))).add ((hH R (χ φ)).mul (cx/4))).add ((hH R q).mul (eT*(1+1/sp)))).add ((hS (φ+q) (φ+q)).mul C)).ann (H.mono fun p ⟨w,w0,w1,w2,w3⟩ => by
    --> p : Space
    --> x✝ : ∃ w, 0 ≤ w ∧ w ≤ eT / ds p R ∧ w ≤ eT / ds p R * (rexp (2 * ax * (r0 + DL) ^ 2) * ga ax (Nu (tk k) 3) p ^ 2) ∧ 0 ≤ V p + UG 1 p + UG (k + 2) p + ∑ A ∈ range 4, eH A / ds p (P A) + w + C
    --> w : ℝ;  w0 : 0 ≤ w;  w1 : w ≤ eT / ds p R
    --> w2 : w ≤ eT / ds p R * (rexp (2 * ax * (r0 + DL) ^ 2) * ga ax (Nu (tk k) 3) p ^ 2)
    --> w3 : 0 ≤ V p + UG 1 p + UG (k + 2) p + ∑ A ∈ range 4, eH A / ds p (P A) + w + C
    --> ⊢ 0 ≤ V p * ((φ + q) p * (φ + q) p) + (r 1 + r (k + 2)) p * (φ + q + q) p + (UG 1 p + UG (k + 2) p) * (q p * q p) + ∑ i ∈ range 4, eH i * (1 / ds p (P i) * ((φ + q) p * (φ + q) p)) + cx / 4 * (1 / ds p R * ((χ φ) p * (χ φ) p)) + eT * (1 + 1 / sp) * (1 / ds p R * (q p * q p)) + C * ((φ + q) p * (φ + q) p)
    simp only [← mul_assoc (eH _),mul_one_div,← sum_mul,SchwartzMap.add_apply,hr,χ,mu_ap,gs_ap a0,cx]
    --> ⊢ 0 ≤ V p * ((φ p + q p) * (φ p + q p)) + (UG 1 p * φ p + UG (k + 2) p * φ p) * (φ p + q p + q p) + … + (∑ i ∈ range 4, eH i / ds p (P i)) * ((φ p + q p) * (φ p + q p)) + 4 * eT * (1 + sp) * rexp (2 * ax * (r0 + DL) ^ 2) / 4 * (1 / ds p R * (ga ax (Nu (tk k) 3) p * φ p * (ga ax (Nu (tk k) 3) p * φ p))) + … + C * ((φ p + q p) * (φ p + q p))
    have : (φ p+q p)^2 ≤ (1+sp)*φ p^2+(1+1/sp)*q p^2 := by field_simp; /-> ⊢ (φ p + q p) ^ 2 * sp ≤ φ p ^ 2 * sp * (1 + sp) + q p ^ 2 * (sp + 1) -/ nlinarith [sq_nonneg (sp*φ p-q p)]
    linear_combination (φ p+q p)^2*w3+w*this+((1+sp)*φ p^2)*w2+((1+1/sp)*q p^2)*w1)
  --> I : 0 ≤ (u + (BS (r 1 + r (k + 2))) (φ + q + q) + ∫ (x : Space), (UG 1 x + UG (k + 2) x) * (q x * q x)) + ∑ i ∈ range 4, eH i * HR (P i) (φ + q) + cx / 4 * HR R (χ φ) + eT * (1 + 1 / sp) * HR R q + C * (BS (φ + q)) (φ + q)
  have h1 : ∑ A ∈ range 4, eH A*HR (P A) (φ+q) ≤ (1/2-al)*BK (φ+q) (φ+q) := (rle fun A h => mul_le_mul_of_nonneg_left (hardy _ _) ((hF.2.2.2.2.2.2.2.2.2.2.1) A h).1).trans_eq (by rw [← sum_mul,al]; /-> ⊢ (∑ i ∈ range 4, eH i) * (4 * (BK (φ + q)) (φ + q)) = (1 / 2 - (1 / 2 - 4 * ∑ A ∈ range 4, eH A)) * (BK (φ + q)) (φ + q) -/ ring)
  have c0 : 0 ≤ cx := by unfold cx; /-> ⊢ 0 ≤ 4 * eT * (1 + sp) * rexp (2 * ax * (r0 + DL) ^ 2) -/ positivity
  have h2 : ∑ m ∈ range 11, (BS (vv k m) φ*BS (vv k m) φ-2*(BS (vv k m) φ*BS (lcm' nb (VV k m) ph) (-q))) ≤ ∑ m ∈ range 11, BS (vv k m) (φ+q)^2 := rle fun m _ => by
    --> m : ℕ;  x✝ : m < 11
    --> ⊢ (BS (vv k m)) φ * (BS (vv k m)) φ - 2 * ((BS (vv k m)) φ * (BS (lcm' nb (VV k m) ph)) (-q)) ≤ (BS (vv k m)) (φ + q) ^ 2
    rw [← vv,map_neg,map_add]; /-> ⊢ (BS (vv k m)) φ * (BS (vv k m)) φ - 2 * ((BS (vv k m)) φ * -(BS (vv k m)) q) ≤ ((BS (vv k m)) φ + (BS (vv k m)) q) ^ 2 -/ nlinarith [sq_nonneg (BS (vv k m) q)]
  rw [sum_sub_distrib,← mul_sum] at h2
  --> h2 : ∑ x ∈ range 11, (BS (vv k x)) φ * (BS (vv k x)) φ - 2 * ∑ i ∈ range 11, (BS (vv k i)) φ * (BS (lcm' nb (VV k i) ph)) (-q) ≤ …
  have o2 := o.l x; rw [hφ] at o2
  --> o2 : (BK φ) q + kap * (BS φ) q = 0
  have := K_nn q
  --> this : 0 ≤ (BK q) q
  simp only [map_add,LinearMap.add_apply,map_neg,LinearMap.neg_apply,K_comm q φ,S_comm q φ,r] at I h1 h2 r3 ⊢
  --> I : 0 ≤ (u + ((BS (lcm' nb x (rf 1))) φ + (BS (lcm' nb x (rf (k + 2)))) φ + ((BS (lcm' nb x (rf 1))) q + (BS (lcm' nb x (rf (k + 2)))) q) + ((BS (lcm' nb x (rf 1))) q + (BS (lcm' nb x (rf (k + 2)))) q)) + …) + … + cx / 4 * HR R (χ φ) + eT * (1 + 1 / sp) * HR R q + C * ((BS φ) φ + (BS φ) q + ((BS φ) q + (BS q) q))
  --> h1 : ∑ A ∈ range 4, eH A * HR (P A) (φ + q) ≤ (1 / 2 - al) * ((BK φ) φ + (BK φ) q + ((BK φ) q + (BK q) q))
  --> h2 : … - 2 * ∑ x ∈ range 11, (BS (vv k x)) φ * -(BS (lcm' nb (VV k x) ph)) q ≤ ∑ x ∈ range 11, ((BS (vv k x)) φ + (BS (vv k x)) q) ^ 2
  --> r3 : 2 * ∑ x ∈ range 11, (BS (vv k x)) φ * -(BS (lcm' nb (VV k x) ph)) q ≤ tau 0 * - -(BK q) q + …
  --> ⊢ 0 ≤ 1 / 2 * ((BK φ) φ + (BK φ) q + ((BK φ) q + (BK q) q)) + u + (al * kap + C) * ((BS φ) φ + (BS φ) q + ((BS φ) q + (BS q) q)) + ∑ x ∈ range 11, ((BS (vv k x)) φ + (BS (vv k x)) q) ^ 2
  linear_combination I+h1+h2+M+r1+r2+r3+qside hF hk o+(cx/4)*hardy R (χ φ)+(eT*(1+1/sp))*hardy R q+BK q q*(hF.2.2.2.2.2.2.2.2.2.2.2.2.2.2.2.2.2.2.2.2.2.2.2.2.2.2.2.2.2.2.2.2.1)-2*al*o2
lemma vv_core (k) {A} (h : A<2) : vv k A = √Lam•cc A := by
  simp only [vv,cc,lcm',VV,if_pos h,sum_smul,smul_sum]; rw [sum_comm]; refine rcg fun p hp => ?_
  --> p : ℕ;  hp : p < 6
  --> ⊢ ∑ x ∈ range nb, (if x = ci A p then √Lam * cn * cg p else 0) • ph x = √Lam • (cn * cg p) • gs (ca p) (Nu 0 A)
  obtain ⟨a,b,c,d,e,f⟩ := (hF.2.2.2.2.2.2.2.2.2.2.2.2.2.2.1) A h p hp
  --> a : ci A p < nb;  b : be (ci A p) = ca p;  c : bn (ci A p) = A;  d : bo (ci A p) 0 = 0
  --> e : bo (ci A p) 1 = 0;  f : bo (ci A p) 2 = 0
  simp [a,b,c,d,e,f,ph,PB,px,py,pz,Nu,smul_smul,mul_assoc]
end
end
section
open Numerics hiding vol hm mid cou ov kn
def GG (j : ℕ) := radS 5 (gc j) (ge j)
def LC (j A : ℕ) := radS 4 (lc j A) (Numerics.le j)
def TH (j : ℕ) := radS 17 (tc j) (te j)
def SC (j A : ℕ) := radS 5 (sc j A) (se j)
def C1 := scl cn (radS 6 cg ca)
def C2 := mulS C1 C1
def cS (d a x y : ℝ) : Fn := fun F => C2 fun c p => F (c*d*Numerics.vol (p+x+a)) (Numerics.hm (p+x) a+y)
def U1 := sumS 21 fun l => cS (ld l) (va (l/3)) (lx l) (ly l)
def U2 := sumS 21 fun l => sumS 21 fun m => cS (ld l*ld m) (va (l/3)+va (m/3)) (lx l+lx m) (ly l+ly m)
def KB := sumS 7 fun l => radS 7 (fun m => kf l*kf m*C2 fun c p => |c| *Numerics.vol (p+(va l+va m))) fun m => Numerics.hm (va l) (va m)
def FS := radS nf fc fe
def WJ (j : ℕ) := cnv (GG j) (GG j)
def WS := sumS 15 WJ
def UT (j A : ℕ) := addS (cnv (mulS (TH j) (SC j A)) (GG (12+j))) (scl (-1/2) (cnv (TH j) (mulS (GG (12+j)) (GG (12+j)))))
def UA (A : ℕ) := addS (sumS 12 fun j => cnv (LC j A) (GG j)) (sumS (if A<2 then 1 else 0) fun _ => addS (sumS 3 fun j => UT j A) FS)
def od {n} (f : Space → Space → ℝ) (x : XN n) := ∑ i, ∑ j, if i=j then 0 else f (x i) (x j)
lemma od_eq {n} (f) (x : XN n) : od f x = ∑ i, ∑ j, f (x i) (x j)-∑ i, f (x i) (x i) := by
  rw [od,← sum_sub_distrib]; refine scg fun i => ?_; /-> i : Fin n  ⊢ (∑ j, if i = j then 0 else f (x i) (x j)) = ∑ j, f (x i) (x j) - f (x i) (x i) -/ simp [sum_ite,filter_ne]
lemma dAB (x : Space) : 2.74368 ≤ ‖x-Nu 0 0‖+‖x-Nu 0 1‖ := by
  rw [norm_sub_rev x]; refine le_trans ?_ (norm_sub_le_norm_sub_add_norm_sub ..)
  --> ⊢ 2.74368 ≤ ‖Nu 0 0 - Nu 0 1‖
  rw [← sqrt_ds]; apply le_sqrt_of_sq_le; rw [Nu,Nu,← d2_pt]; /-> ⊢ 2.74368 ^ 2 ≤ d2 (nx 0) (ny 0) (nz 0 0) (nx 1) (ny 1) (nz 0 1) -/ norm_num [d2,nx,ny,nz]
lemma dAB' (x : Space) : ∀ A<2, 2.74368 ≤ ‖x-Nu 0 A‖+‖x-Nu 0 (1-A)‖ := fun A h => by interval_cases A <;> linarith! [dAB x]
def cut (A : ℕ) (y : Space) : ℝ := max 0 (min 1 (20*(1.35-‖y-Nu 0 A‖)))
lemma cut0 (A y) : 0 ≤ cut A y := le_max_left ..
lemma cut1 (A y) : cut A y ≤ 1 := by simp [cut]
lemma cut_c (y) : (cut 0 y = 0 ∧ ds y (Nu 0 1) ≤ ds y (Nu 0 0)) ∨ (cut 1 y = 0 ∧ ds y (Nu 0 0) ≤ ds y (Nu 0 1)) := by
  have := dAB y
  --> this : 2.74368 ≤ ‖y - Nu 0 0‖ + ‖y - Nu 0 1‖
  refine (le_total ‖y-Nu 0 1‖ ‖y-Nu 0 0‖).imp ?_ ?_ <;> exact fun h => ⟨max_eq_left (min_le_of_right_le (by linarith)),by unfold ds; gcongr⟩
def vt (P y x : Space) := ∑ j ∈ range 7, vf j/2*(1+vs j*(ga (vb j) P x-ga (vb j) P y))*ga (va j) y x
lemma vt_eq (P y x) : vt P y x = ∑ l ∈ range 21, ld l*ga (va (l/3)) y x*ga (lx l) P x*ga (ly l) P y := by
  simp [vt,sum_range_succ,ld,lx,ly]; ring
def WA (A : ℕ) (y : XN 9) (x : Space) := ∑ j, cut A (y j)*vt (Nu 0 A) (y j) x
def WW (y : XN 9) (x : Space) := WA 0 y x+WA 1 y x
def ecore (y : XN 9) := ∑ j, (ev FS (Nu 0 0) (y j)+ev FS (Nu 0 1) (y j))-18*(Cf+Cd)-od (ev KB) y/(Lam-mm)-2*(Lam+mm^2/(Lam-mm))
section
variable (hF : Facts)
include hF
lemma rG {j} (h : j<15) : RP (GG j) := .rad ((hF.2.2.1) j h)
lemma rL {j} (h : j<12) (A) : RP (LC j A) := .rad ((hF.2.2.2.1) j h)
lemma rT {j} (h : j<3) : RP (TH j) := .rad ((hF.2.2.2.2.1) j h)
lemma rS {j} (h : j<3) (A) : RP (SC j A) := .rad ((hF.2.2.2.2.2.1) j h)
lemma rC1 : RP C1 := (RP.rad (hF.2.2.2.2.2.2.1)).sc _
lemma rC2 : RP C2 := (rC1 hF).mul (rC1 hF)
lemma rF : RP FS := .rad (hF.2.2.2.2.2.2.2.2.1)
lemma rW : RP WS := .sum fun j h => (rG hF h).cv (rG hF h)
lemma rK : RP KB := .sum fun l h => .rad fun m k => hm_pos ((hF.2.2.2.2.2.2.2.1) l h).2.1 ((hF.2.2.2.2.2.2.2.1) m k).2.1
lemma rUA (A) : RP (UA A) := (RP.sum fun j h => (rL hF h A).cv (rG hF (by omega))).add (.sum fun _ _ => .add (.sum fun j h =>
  have g := rG hF (j:=12+j) (by omega)
  (((rT hF h).mul (rS hF h A)).cv g).add (((rT hF h).cv (g.mul g)).sc _)) (rF hF))
lemma Chk.z {S N C lo} (H : Chk S N 0 0 C lo) (r : RP S) (l0 : 0 ≤ lo) {x P} (ne : x ≠ P) (hl : lo ≤ ds x P) : ev S P x ≤ C := by simpa using H.ok (hF.1) r le_rfl l0 ne hl
lemma Chk.all {S N C} (H : Chk S N 0 0 C 0) (r : RP S) (P x) : ev S P x ≤ C :=
  (dense_compl_singleton P).induction (fun x h => H.z hF r le_rfl h (ds_nn ..)) (isClosed_le (r.bc P).c continuous_const) x
lemma radpos {n N} {c a : ℕ → ℝ} (H : Chk (radS n (fun i => -c (i+1)) fun i => a (i+1)-a 0) N 0 0 (c 0) 0) (h : ∀ i<n, 0<a (i+1)-a 0) (P x) : 0 ≤ ev (radS (n+1) c a) P x := by
  have := mul_le_mul_of_nonneg_right (H.all hF (.rad h) P x) (ga_pos (a 0) P x).le
  --> this : ev (radS n (fun i => -c (i + 1)) fun i => a (i + 1) - a 0) P x * ga (a 0) P x ≤ c 0 * ga (a 0) P x
  rw [ev_rad,sum_mul] at this; simp only [mul_assoc,← ga_add,sub_add_cancel,neg_mul,sum_neg_distrib] at this
  --> this : -∑ x_1 ∈ range n, c (x_1 + 1) * ga (a (x_1 + 1)) P x ≤ c 0 * ga (a 0) P x
  rw [ev_rad,sum_range_succ']; /-> ⊢ 0 ≤ ∑ k ∈ range n, c (k + 1) * ga (a (k + 1)) P x + c 0 * ga (a 0) P x -/ linarith
lemma th_le {j} (h : j<3) {z} (a : z ≠ Nu 0 0) (b : z ≠ Nu 0 1) : ev (TH j) (Nu 0 0) z+ev (TH j) (Nu 0 1) z ≤ 1 := by
  have H (m : ℕ) (k : m<48) {P} (ne : z ≠ P) (l : m*0.05716 ≤ ‖z-P‖) := Chk.z hF (S:=TH j) (N:=10) ((hF.2.2.2.2.2.2.2.2.2.2.2.2.2.2.2.2.2.2.2.2.2.1) j h m k) (rT hF h) (sq_nonneg _) ne (by unfold ds; /-> m : ℕ;  k : m < 48;  P : Space;  ne : z ≠ P;  l : ↑m * 5716e-5 ≤ ‖z - P‖  ⊢ (↑m * 5716e-5) ^ 2 ≤ ‖z - P‖ ^ 2 -/ gcongr)
  --> H : ∀ m < 48, ∀ {P : Space}, z ≠ P → ↑m * 5716e-5 ≤ ‖z - P‖ → ev (TH j) P z ≤ lev j m
  obtain ⟨m,k,u,v⟩ : ∃ m : ℕ, m<48 ∧ m*0.05716 ≤ ‖z-Nu 0 0‖ ∧ (47-m:ℕ)*0.05716 ≤ ‖z-Nu 0 1‖ := by
    have u := Nat.floor_le (show 0 ≤ ‖z-Nu 0 0‖/0.05716 by positivity)
    --> u : ↑⌊‖z - Nu 0 0‖ / 5716e-5⌋₊ ≤ ‖z - Nu 0 0‖ / 5716e-5
    have v := Nat.lt_floor_add_one (‖z-Nu 0 0‖/0.05716)
    --> v : ‖z - Nu 0 0‖ / 5716e-5 < ↑⌊‖z - Nu 0 0‖ / 5716e-5⌋₊ + 1
    generalize ⌊‖z-Nu 0 0‖/0.05716⌋₊ = m at *
    --> m : ℕ;  u : ↑m ≤ ‖z - Nu 0 0‖ / 5716e-5;  v : ‖z - Nu 0 0‖ / 5716e-5 < ↑m + 1
    rw [le_div_iff₀ (by norm_num)] at u; rw [div_lt_iff₀ (by norm_num)] at v
    --> u : ↑m * 5716e-5 ≤ ‖z - Nu 0 0‖;  v : ‖z - Nu 0 0‖ < (↑m + 1) * 5716e-5
    rcases le_total m 47 with c|c
    --> c : m ≤ 47
    · exact ⟨m,by omega,u,by push_cast [c]; /-> ⊢ (47 - ↑m) * 5716e-5 ≤ ‖z - Nu 0 1‖ -/ linarith [dAB z]⟩
    --> c : 47 ≤ m
    · exact ⟨47,by omega,le_trans (by gcongr) u,by simp⟩
  linarith [H m k a u,H _ (by omega) b v,(hF.2.2.2.2.2.2.2.2.2.2.2.2.2.2.2.1) j h m k]
lemma hi_w {j} (h : j<15) (x : XN 18) : HI (fun z => (∑ i, ev (GG j) (x i) z)^2-∑ i, ev (GG j) (x i) z^2) (od (ev (WJ j)) x) := by
  have g := (rG hF h).hc (rG hF h)
  --> g : ∀ (P Q : Space), HI (fun x => ev (GG j) P x * ev (GG j) Q x) (ev (cnv (GG j) (GG j)) P Q)
  exact ((HI.us fun i => HI.us fun k => g (x i) (x k)).sub (HI.us fun i => g (x i) (x i))).c (fun z => by simp only [sq,sum_mul_sum]) (od_eq ..)
lemma onsL {j} (h : j<12) (t) (x : XN 18) : ∑ A ∈ range 4, ∑ i, ev (cnv (LC j A) (GG j)) (Nu t A) (x i)-cL t j ≤ 1/2*od (ev (WJ j)) x := by
  have g := rG hF (j:=j) (by omega)
  --> g : RP (GG j)
  have l := rL hF h
  --> l : ∀ (A : ℕ), RP (LC j A)
  have := ((HI.rs (n:=4) fun A _ => HI.us fun i => (l A).hc g (Nu t A) (x i)).mul 2).le ((HI.rs (n:=4) fun A _ => HI.rs (n:=4) fun B _ => (l A).hc (l B) (Nu t A) (Nu t B)).add (HI.us fun i => HI.us fun k => g.hc g (x i) (x k))) fun z => by
    --> z : Space
    --> ⊢ 2 * ∑ i ∈ range 4, ∑ i_1, ev (LC j i) (Nu t i) z * ev (GG j) (x i_1) z ≤ ∑ i ∈ range 4, ∑ i_1 ∈ range 4, ev (LC j i) (Nu t i) z * ev (LC j i_1) (Nu t i_1) z + ∑ i, ∑ i_1, ev (GG j) (x i) z * ev (GG j) (x i_1) z
    simp only [← sum_mul_sum,← sq,← mul_assoc]; /-> ⊢ (2 * ∑ i ∈ range 4, ev (LC j i) (Nu t i) z) * ∑ j_1, ev (GG j) (x j_1) z ≤ (∑ i ∈ range 4, ev (LC j i) (Nu t i) z) ^ 2 + (∑ j_1, ev (GG j) (x j_1) z) ^ 2 -/ exact two_mul_le_add_sq _ _
  --> this : 2 * ∑ i ∈ range 4, ∑ i_1, ev (cnv (LC j i) (GG j)) (Nu t i) (x i_1) ≤ ∑ i ∈ range 4, ∑ i_1 ∈ range 4, ev (cnv (LC j i) (LC j i_1)) (Nu t i) (Nu t i_1) + ∑ i, ∑ i_1, ev (cnv (GG j) (GG j)) (x i) (x i_1)
  have e : cL t j = (∑ A ∈ range 4, ∑ B ∈ range 4, evs (cnv (LC j A) (LC j B)) (ds (Nu t B) (Nu t A)))/2+9*evs (WJ j) 0 := by simp only [Nu,← d2_pt]; /-> ⊢ cL t j = (∑ x ∈ range 4, ∑ x_1 ∈ range 4, evs (cnv (LC j x) (LC j x_1)) (d2 (nx x_1) (ny x_1) (nz t x_1) (nx x) (ny x) (nz t x))) / 2 + 9 * evs (WJ j) 0 -/ rfl
  have d (p) : ev (WJ j) p p = evs (WJ j) 0 := by rw [← evs_ds,ds_self]
  rw [e,od_eq]; simp only [d,evs_ds,sum_const,card_univ,Fintype.card_fin,nsmul_eq_mul]; unfold WJ; push_cast; /-> ⊢ … - ((∑ A ∈ range 4, ∑ B ∈ range 4, ev (cnv (LC j A) (LC j B)) (Nu t A) (Nu t B)) / 2 + 9 * evs (cnv (GG j) (GG j)) 0) ≤ 1 / 2 * (∑ i, ∑ j_1, ev (cnv (GG j) (GG j)) (x i) (x j_1) - 18 * evs (cnv (GG j) (GG j)) 0) -/ linarith
lemma onsT {j} (h : j<3) (x : XN 18) : ∑ A ∈ range 2, (∑ i, ev (UT j A) (Nu 0 A) (x i)-cT j A) ≤ 1/2*od (ev (WJ (12+j))) x := by
  have g := rG hF (j:=12+j) (by omega)
  --> g : RP (GG (12 + j))
  have t := rT hF h
  --> t : RP (TH j)
  have s := rS hF h
  --> s : ∀ (A : ℕ), RP (SC j A)
  have t0 : ∀ P z, 0 ≤ ev (TH j) P z := radpos hF (n:=16) (N:=12) ((hF.2.2.2.2.2.2.2.2.2.2.2.2.2.2.2.2.2.2.2.1) j h) ((hF.2.2.2.2.2.2.2.2.2.2.2.2.2.2.2.2.1) j h)
  have g0 : ∀ P z, 0 ≤ ev (GG (12+j)) P z := radpos hF (n:=4) (N:=4) ((hF.2.2.2.2.2.2.2.2.2.2.2.2.2.2.2.2.2.2.2.2.1) j h) ((hF.2.2.2.2.2.2.2.2.2.2.2.2.2.2.2.2.2.1) j h)
  have I (A P) : HI (fun z => ev (TH j) P z*(ev (SC j A) P z*∑ i, ev (GG (12+j)) (x i) z-1/2*∑ i, ev (GG (12+j)) (x i) z^2)-1/2*(ev (TH j) P z*ev (SC j A) P z*ev (SC j A) P z)) (∑ i, ev (UT j A) P (x i)-cT j A) := by
    refine .sub ((HI.us fun i => ((t.mul (s A)).hc g P (x i)).add ((t.hc (g.mul g) P (x i)).mul (-1/2))).c (fun z => ?_) ?_) (((((t.mul (s A)).mul (s A)).ht P).mul (1/2)).c (fun z => ?_) ?_)
    --> z : Space
    --> ⊢ … = ∑ i, (ev (mulS (TH j) (SC j A)) P z * ev (GG (12 + j)) (x i) z + -1 / 2 * (ev (TH j) P z * ev (mulS (GG (12 + j)) (GG (12 + j))) (x i) z))
    · simp only [t.em (s A),g.em g,mul_sum,← sum_sub_distrib]; /-> ⊢ ∑ i, ev (TH j) P z * (ev (SC j A) P z * ev (GG (12 + j)) (x i) z - 1 / 2 * ev (GG (12 + j)) (x i) z ^ 2) = ∑ x_1, (ev (TH j) P z * ev (SC j A) P z * ev (GG (12 + j)) (x x_1) z + -1 / 2 * (ev (TH j) P z * (ev (GG (12 + j)) (x x_1) z * ev (GG (12 + j)) (x x_1) z))) -/ sring
    --> ⊢ ∑ i, ev (UT j A) P (x i) = ∑ i, (ev (cnv (mulS (TH j) (SC j A)) (GG (12 + j))) P (x i) + -1 / 2 * ev (cnv (TH j) (mulS (GG (12 + j)) (GG (12 + j)))) P (x i))
    · simp only [UT,ev_add,(t.cv (g.mul g)).es]
    --> z : Space  ⊢ … = 1 / 2 * ev (mulS (mulS (TH j) (SC j A)) (SC j A)) P z
    · rw [(t.mul (s A)).em (s A),t.em (s A)]
    --> ⊢ cT j A = 1 / 2 * tot (mulS (mulS (TH j) (SC j A)) (SC j A))
    · rw [one_div_mul_eq_div]; /-> ⊢ cT j A = tot (mulS (mulS (TH j) (SC j A)) (SC j A)) / 2 -/ rfl
  refine (HI.rs fun A _ => I A (Nu 0 A)).ale ((hi_w hF (by omega) x).mul _) ?_
  --> ⊢ ∀ᵐ (x_1 : Space), ∑ i ∈ range 2, (ev (TH j) (Nu 0 i) x_1 * (ev (SC j i) (Nu 0 i) x_1 * ∑ i, ev (GG (12 + j)) (x i) x_1 - 1 / 2 * ∑ i, ev (GG (12 + j)) (x i) x_1 ^ 2) - 1 / 2 * (ev (TH j) (Nu 0 i) x_1 * ev (SC j i) (Nu 0 i) x_1 * ev (SC j i) (Nu 0 i) x_1)) ≤ 1 / 2 * ((∑ i, ev (GG (12 + j)) (x i) x_1) ^ 2 - ∑ i, ev (GG (12 + j)) (x i) x_1 ^ 2)
  filter_upwards [ane (Nu 0 0),ane (Nu 0 1)] with z a b
  --> z : Space;  a : z ≠ Nu 0 0;  b : z ≠ Nu 0 1
  --> ⊢ ∑ i ∈ range 2, (ev (TH j) (Nu 0 i) z * (ev (SC j i) (Nu 0 i) z * ∑ i, ev (GG (12 + j)) (x i) z - 1 / 2 * ∑ i, ev (GG (12 + j)) (x i) z ^ 2) - 1 / 2 * (ev (TH j) (Nu 0 i) z * ev (SC j i) (Nu 0 i) z * ev (SC j i) (Nu 0 i) z)) ≤ 1 / 2 * ((∑ i, ev (GG (12 + j)) (x i) z) ^ 2 - ∑ i, ev (GG (12 + j)) (x i) z ^ 2)
  have p := sub_nonneg.2 (sum_sq_le_sq_sum_of_nonneg (s:=univ) fun i _ => g0 (x i) z)
  --> p : 0 ≤ (∑ i, ev (GG (12 + j)) (x i) z) ^ 2 - ∑ i, ev (GG (12 + j)) (x i) z ^ 2
  have q (A) := mul_nonneg (t0 (Nu 0 A) z) (sq_nonneg (ev (SC j A) (Nu 0 A) z-∑ i, ev (GG (12+j)) (x i) z))
  --> q : ∀ (A : ℕ), 0 ≤ ev (TH j) (Nu 0 A) z * (ev (SC j A) (Nu 0 A) z - ∑ i, ev (GG (12 + j)) (x i) z) ^ 2
  rw [sum_range_succ,sum_range_one]; /-> ⊢ ev (TH j) (Nu 0 0) z * (ev (SC j 0) (Nu 0 0) z * ∑ i, ev (GG (12 + j)) (x i) z - …) - 1 / 2 * (ev (TH j) (Nu 0 0) z * ev (SC j 0) (Nu 0 0) z * ev (SC j 0) (Nu 0 0) z) + (ev (TH j) (Nu 0 1) z * (ev (SC j 1) (Nu 0 1) z * ∑ i, ev (GG (12 + j)) (x i) z - 1 / 2 * ∑ i, ev (GG (12 + j)) (x i) z ^ 2) - 1 / 2 * (ev (TH j) (Nu 0 1) z * ev (SC j 1) (Nu 0 1) z * ev (SC j 1) (Nu 0 1) z)) ≤ … -/ linarith [q 0,q 1,mul_le_mul_of_nonneg_left (th_le hF h a b) p]
def uu (t : ℝ) (x : Space) := ∑ A ∈ range 4, ev (UA A) (Nu t A) x
lemma ons (t) (x : XN 18) : ∑ i, (uu t (x i)-(ev FS (Nu 0 0) (x i)+ev FS (Nu 0 1) (x i)))-∑ j ∈ range 12, cL t j-∑ j ∈ range 3, ∑ A ∈ range 2, cT j A ≤ 1/2*od (ev WS) x := by
  have e : od (ev WS) x = ∑ j ∈ range (12+3), od (ev (WJ j)) x := by
    simp only [od_eq,WS,ev_sum,sum_sub_distrib,sum_comm (s:=(univ : Finset (Fin 18))) (t:=range 15)]
  rw [e,mul_sum,sum_range_add _ 12 3]
  --> ⊢ … ≤ ∑ x_1 ∈ range 12, 1 / 2 * od (ev (WJ x_1)) x + ∑ x_1 ∈ range 3, 1 / 2 * od (ev (WJ (12 + x_1))) x
  refine le_trans (le_of_eq ?_) (add_le_add (rle fun j h => onsL hF h t x) (rle fun j h => onsT hF h x))
  --> ⊢ … = ∑ i ∈ range 12, (∑ A ∈ range 4, ∑ i_1, ev (cnv (LC i A) (GG i)) (Nu t A) (x i_1) - cL t i) + ∑ i ∈ range 3, ∑ A ∈ range 2, (∑ i_1, ev (UT i A) (Nu 0 A) (x i_1) - cT i A)
  simp only [uu,UA,ev_add,ev_sum,sum_range_succ,sum_range_zero,Nat.reduceLT,if_true,if_false,sum_add_distrib,sum_sub_distrib,zero_add,add_zero,Nu_st (A:=0) (by omega) t,Nu_st (A:=1) (by omega) t]; ring
lemma cc_ap (A x) : cc A x*cc A x = ev C2 (Nu 0 A) x := by
  have : cc A x = ev C1 (Nu 0 A) x := by rw [cc,lc_ap]; simp only [ev,C1,scl,radS]; /-> ⊢ ∑ i ∈ range 6, cn * cg i * (gs (ca i) (Nu 0 A)) x = ∑ x_1 ∈ range 6, cn * cg x_1 * ga (ca x_1) (Nu 0 A) x -/ exact rcg fun p h => by rw [gs_ap ((hF.2.2.2.2.2.2.1) p h)]
  rw [this,C2,(rC1 hF).em (rC1 hF)]
lemma cc_n (A) : BS (cc A) (cc A) = 1 := by
  have r : RP (radS 6 cg ca) := .rad (hF.2.2.2.2.2.2.1)
  have p : 0<tot (mulS (radS 6 cg ca) (radS 6 cg ca)) := (hF.2.2.2.2.2.2.2.2.2.2.2.2.2.2.2.2.2.2.1)
  refine ((((r.mul r).ht (Nu 0 A)).mul (cn^2)).c (g:=fun x => cc A x*cc A x) (fun x => ?_) ?_).e
  --> x : Space  ⊢ (cc A) x * (cc A) x = cn ^ 2 * ev (mulS (radS 6 cg ca) (radS 6 cg ca)) (Nu 0 A) x
  · rw [cc_ap hF,C2,(rC1 hF).em (rC1 hF),C1,r.es,r.em r]; /-> ⊢ cn * ev (radS 6 cg ca) (Nu 0 A) x * (cn * ev (radS 6 cg ca) (Nu 0 A) x) = cn ^ 2 * (ev (radS 6 cg ca) (Nu 0 A) x * ev (radS 6 cg ca) (Nu 0 A) x) -/ ring
  --> ⊢ 1 = cn ^ 2 * tot (mulS (radS 6 cg ca) (radS 6 cg ca))
  · rw [show cn = 1/√(tot (mulS (radS 6 cg ca) (radS 6 cg ca))) from rfl,div_pow,sq_sqrt p.le]; /-> ⊢ 1 = 1 ^ 2 / tot (mulS (radS 6 cg ca) (radS 6 cg ca)) * tot (mulS (radS 6 cg ca) (radS 6 cg ca)) -/ field_simp
lemma cS_ok (d) {a x y} (a0 : 0<a) (x0 : 0 ≤ x) (y0 : 0 ≤ y) : RP (cS d a x y) ∧ ∀ P Q, HI (fun z => d*ga a Q z*ga x P z*ga y P Q*ev C2 P z) (ev (cS d a x y) P Q) := by
  obtain ⟨ι,_,c,p,h,e⟩ := rC2 hF
  --> ι : Type;  w✝ : Fintype ι;  c p : ι → ℝ;  h : ∀ (i : ι), 0 < p i
  --> e : C2 = fun F => ∑ i, F (c i) (p i)
  unfold cS; rw [e]
  --> ⊢ (RP fun F => (fun F => ∑ i, F (c i) (p i)) fun c p => F (c * d * Numerics.vol (p + x + a)) (Numerics.hm (p + x) a + y)) ∧ ∀ (P Q : Space), HI (fun z => d * ga a Q z * ga x P z * ga y P Q * ev (fun F => ∑ i, F (c i) (p i)) P z) (ev (fun F => (fun F => ∑ i, F (c i) (p i)) fun c p => F (c * d * Numerics.vol (p + x + a)) (Numerics.hm (p + x) a + y)) P Q)
  refine ⟨⟨ι,inferInstance,_,fun i => hm (p i+x) a+y,fun i => by have := h i; unfold hm; positivity,rfl⟩,fun P Q => ?_⟩
  --> P Q : Space
  refine (HI.us fun i => (hi_gg (a:=p i+x) (b:=a) (by linarith [h i]) P Q).mul (c i*d*ga y P Q)).c (fun z => ?_) ?_ <;> simp only [ev,mul_sum,ov,nvol,nhm,ga_add,ga_comm _ Q P] <;> sring
lemma U_ok : RP U1 ∧ RP U2 ∧ ∀ P y, HI (fun x => vt P y x*ev C2 P x) (ev U1 P y) ∧ HI (fun x => vt P y x*vt P y x*ev C2 P x) (ev U2 P y) := by
  have p (l) (h : l<21) : 0<va (l/3) ∧ 0 ≤ lx l ∧ 0 ≤ ly l := by
    obtain ⟨_,a,_,_,b⟩ := (hF.2.2.2.2.2.2.2.1) (l/3) (by omega); unfold lx ly; /-> left✝² : 0 ≤ vf (l / 3);  a : 0 < va (l / 3);  left✝¹ : 0 ≤ vs (l / 3);  left✝ : vs (l / 3) ≤ 1;  b : 0 ≤ vb (l / 3)  ⊢ 0 < va (l / 3) ∧ (0 ≤ if l % 3 = 1 then vb (l / 3) else 0) ∧ 0 ≤ if l % 3 = 2 then vb (l / 3) else 0 -/ exact ⟨a,by positivity,by positivity⟩
  have a (l h) := cS_ok hF (ld l) (p l h).1 (p l h).2.1 (p l h).2.2
  --> a : ∀ l < 21, RP (cS (ld l) (va (l / 3)) (lx l) (ly l)) ∧ ∀ (P Q : Space), HI (fun z => ld l * ga (va (l / 3)) Q z * ga (lx l) P z * ga (ly l) P Q * ev C2 P z) (ev (cS (ld l) (va (l / 3)) (lx l) (ly l)) P Q)
  have b (l h m k) := cS_ok hF (ld l*ld m) (add_pos (p l h).1 (p m k).1) (add_nonneg (p l h).2.1 (p m k).2.1) (add_nonneg (p l h).2.2 (p m k).2.2)
  --> b : ∀ l < 21, ∀ m < 21, RP (cS (ld l * ld m) (va (l / 3) + va (m / 3)) (lx l + lx m) (ly l + ly m)) ∧ ∀ (P Q : Space), HI (fun z => ld l * ld m * ga (va (l / 3) + va (m / 3)) Q z * ga (lx l + lx m) P z * ga (ly l + ly m) P Q * ev C2 P z) (ev (cS (ld l * ld m) (va (l / 3) + va (m / 3)) (lx l + lx m) (ly l + ly m)) P Q)
  refine ⟨.sum fun l h => (a l h).1,.sum fun l h => .sum fun m k => (b l h m k).1,fun P y => ⟨(HI.rs fun l h => (a l h).2 P y).c (fun x => by rw [vt_eq,sum_mul]) rfl,(HI.rs fun l h => HI.rs fun m k => (b l h m k).2 P y).c (fun x => ?_) rfl⟩⟩
  --> P y x : Space
  --> ⊢ vt P y x * vt P y x * ev C2 P x = ∑ i ∈ range 21, ∑ i_1 ∈ range 21, ld i * ld i_1 * ga (va (i / 3) + va (i_1 / 3)) y x * ga (lx i + lx i_1) P x * ga (ly i + ly i_1) P y * ev C2 P x
  rw [vt_eq,sum_mul_sum]; simp only [sum_mul,ga_add]; /-> ⊢ ∑ x_1 ∈ range 21, ∑ i ∈ range 21, ld x_1 * ga (va (x_1 / 3)) y x * ga (lx x_1) P x * ga (ly x_1) P y * (ld i * ga (va (i / 3)) y x * ga (lx i) P x * ga (ly i) P y) * ev C2 P x = ∑ x_1 ∈ range 21, ∑ x_2 ∈ range 21, ld x_1 * ld x_2 * (ga (va (x_1 / 3)) y x * ga (va (x_2 / 3)) y x) * (ga (lx x_1) P x * ga (lx x_2) P x) * (ga (ly x_1) P y * ga (ly x_2) P y) * ev C2 P x -/ sring
lemma vt_bc (P y) : BC (vt P y) := BC.sum _ fun j h =>
  have p := (hF.2.2.2.2.2.2.2.1) j (mem_range.1 h)
  ((BC.const _).mul ((BC.const _).add ((BC.const _).mul ((bc_ga p.2.2.2.2 _).sub (.const _))))).mul (bc_ga p.2.1.le _)
lemma om_b {j} (h : j<7) (P x y) : |vs j*(ga (vb j) P x-ga (vb j) P y)| ≤ vs j := by
  obtain ⟨-,-,a,-,b⟩ := (hF.2.2.2.2.2.2.2.1) j h
  --> a : 0 ≤ vs j;  b : 0 ≤ vb j
  rw [abs_le]; /-> ⊢ -vs j ≤ vs j * (ga (vb j) P x - ga (vb j) P y) ∧ vs j * (ga (vb j) P x - ga (vb j) P y) ≤ vs j -/ constructor <;> nlinarith [ga_le b P x,ga_le b P y,ga_pos (vb j) P x,ga_pos (vb j) P y]
lemma vt_nn (P y x) : 0 ≤ vt P y x := sum_nonneg fun j h => by
  --> ⊢ 0 ≤ vf j / 2 * (1 + vs j * (ga (vb j) P x - ga (vb j) P y)) * ga (va j) y x
  rw [mem_range] at h; obtain ⟨a,-,-,b,-⟩ := (hF.2.2.2.2.2.2.2.1) j h
  --> h : j < 7;  a : 0 ≤ vf j;  b : vs j ≤ 1
  exact mul_nonneg (mul_nonneg (by positivity) (by linarith [(abs_le.1 (om_b hF h P x y)).1])) (ga_pos ..).le
lemma vt_le (P y x) : vt P y x ≤ ∑ j ∈ range 7, kf j*ga (va j) y x := rle fun j h => by
  --> ⊢ vf j / 2 * (1 + vs j * (ga (vb j) P x - ga (vb j) P y)) * ga (va j) y x ≤ kf j * ga (va j) y x
  have := ((hF.2.2.2.2.2.2.2.1) j h).1; have := ga_pos (va j) y x
  --> this✝ : 0 ≤ vf j;  this : 0 < ga (va j) y x
  unfold kf; /-> ⊢ … ≤ vf j / 2 * (1 + vs j) * ga (va j) y x -/ grw [(abs_le.1 (om_b hF h P x y)).2]
lemma vt_pair (A y z) : ∃ u, HI (fun x => vt (Nu 0 A) y x*vt (Nu 0 A) z x*(cc A x*cc A x)) u ∧ 0 ≤ u ∧ u ≤ ev KB y z := by
  have I := HI.of (((vt_bc hF (Nu 0 A) y).mul (vt_bc hF (Nu 0 A) z)).im (iss (cc A) (cc A)))
  --> I : HI (fun x => vt (Nu 0 A) y x * vt (Nu 0 A) z x * ((cc A) x * (cc A) x)) (∫ (x : Space), vt (Nu 0 A) y x * vt (Nu 0 A) z x * ((cc A) x * (cc A) x))
  have n := vt_nn hF (Nu 0 A)
  --> n : ∀ (y x : Space), 0 ≤ vt (Nu 0 A) y x
  refine ⟨_,I,I.nn fun x => mul_nonneg (mul_nonneg (n _ _) (n _ _)) (mul_self_nonneg _),?_⟩
  --> ⊢ ∫ (x : Space), vt (Nu 0 A) y x * vt (Nu 0 A) z x * ((cc A) x * (cc A) x) ≤ ev KB y z
  obtain ⟨ι,_,c,p,hp,e⟩ := rC2 hF
  --> ι : Type;  w✝ : Fintype ι;  c p : ι → ℝ;  hp : ∀ (i : ι), 0 < p i
  --> e : C2 = fun F => ∑ i, F (c i) (p i)
  have v {l m} (h : l<7) (k : m<7) := add_pos ((hF.2.2.2.2.2.2.2.1) l h).2.1 ((hF.2.2.2.2.2.2.2.1) m k).2.1
  --> v : ∀ {l m : ℕ}, l < 7 → m < 7 → 0 < va l + va m
  have J := HI.rs fun l h => HI.rs fun m k => (HI.us fun i => (hi_gg (add_pos (hp i) (v h k)) (Nu 0 A) (mid (va l) y (va m) z)).mul (c i)).mul (kf l*kf m*ga (hm (va l) (va m)) z y)
  --> J : HI (fun x => ∑ i ∈ range 7, ∑ i_1 ∈ range 7, kf i * kf i_1 * ga (hm (va i) (va i_1)) z y * ∑ i_2, c i_2 * (ga (p i_2) (Nu 0 A) x * ga (va i + va i_1) (mid (va i) y (va i_1) z) x)) (∑ i ∈ range 7, ∑ i_1 ∈ range 7, kf i * kf i_1 * ga (hm (va i) (va i_1)) z y * ∑ i_2, c i_2 * ov (p i_2) (Nu 0 A) (va i + va i_1) (mid (va i) y (va i_1) z))
  simp only [KB,ev_sum,ev_rad]
  --> ⊢ … ≤ ∑ i ∈ range 7, ∑ i_1 ∈ range 7, (kf i * kf i_1 * C2 fun c p => |c| * Numerics.vol (p + (va i + va i_1))) * ga (Numerics.hm (va i) (va i_1)) y z
  refine (I.le J fun x => ?_).trans (rle fun l h => rle fun m k => ?_)
  --> x : Space
  --> ⊢ … ≤ ∑ i ∈ range 7, ∑ i_1 ∈ range 7, kf i * kf i_1 * ga (hm (va i) (va i_1)) z y * ∑ i_2, c i_2 * (ga (p i_2) (Nu 0 A) x * ga (va i + va i_1) (mid (va i) y (va i_1) z) x)
  · refine (mul_le_mul_of_nonneg_right (mul_le_mul (vt_le hF ..) (vt_le hF ..) (n _ _) ((n _ _).trans (vt_le hF ..))) (mul_self_nonneg _)).trans_eq ?_
    --> ⊢ ((∑ j ∈ range 7, kf j * ga (va j) y x) * ∑ j ∈ range 7, kf j * ga (va j) z x) * ((cc A) x * (cc A) x) = …
    rw [sum_mul_sum,sum_mul]; refine rcg fun l h => ?_; rw [sum_mul]; refine rcg fun m k => ?_
    --> l : ℕ;  h : l < 7;  m : ℕ;  k : m < 7
    --> ⊢ kf l * ga (va l) y x * (kf m * ga (va m) z x) * ((cc A) x * (cc A) x) = kf l * kf m * ga (hm (va l) (va m)) z y * ∑ i, c i * (ga (p i) (Nu 0 A) x * ga (va l + va m) (mid (va l) y (va m) z) x)
    rw [mul_mul_mul_comm (kf l),ga_mul (v h k),cc_ap hF,e]; simp only [ev,mul_sum]; /-> ⊢ ∑ i, kf l * kf m * (ga (hm (va l) (va m)) z y * …) * (c i * ga (p i) (Nu 0 A) x) = ∑ i, kf l * kf m * ga (hm (va l) (va m)) z y * (c i * (ga (p i) (Nu 0 A) x * ga (va l + va m) (mid (va l) y (va m) z) x)) -/ sring
  --> l : ℕ;  h : l < 7;  m : ℕ;  k : m < 7
  --> ⊢ kf l * kf m * ga (hm (va l) (va m)) z y * ∑ i, c i * ov (p i) (Nu 0 A) (va l + va m) (mid (va l) y (va m) z) ≤ (kf l * kf m * C2 fun c p => |c| * Numerics.vol (p + (va l + va m))) * ga (Numerics.hm (va l) (va m)) y z
  have k0 {j} (h : j<7) : 0 ≤ kf j := by obtain ⟨_,_,_,_⟩ := (hF.2.2.2.2.2.2.2.1) j h; unfold kf; /-> left✝² : 0 ≤ vf j;  left✝¹ : 0 < va j;  left✝ : 0 ≤ vs j;  right✝ : vs j ≤ 1 ∧ 0 ≤ vb j  ⊢ 0 ≤ vf j / 2 * (1 + vs j) -/ positivity
  simp only [e,nhm,nvol]; rw [mul_right_comm,ga_comm]
  --> ⊢ (kf l * kf m * …) * ga (hm (va l) (va m)) y z ≤ (kf l * kf m * ∑ x, |c x| * vol (p x + (va l + va m))) * ga (hm (va l) (va m)) y z
  refine mul_le_mul_of_nonneg_right (mul_le_mul_of_nonneg_left (sum_le_sum fun i _ => ?_) (mul_nonneg (k0 h) (k0 k))) (ga_pos ..).le
  --> i : ι;  x✝ : i ∈ univ
  --> ⊢ c i * ov (p i) (Nu 0 A) (va l + va m) (mid (va l) y (va m) z) ≤ |c i| * vol (p i + (va l + va m))
  have := (vol_pos (add_pos (hp i) (v h k))).le
  --> this : 0 ≤ vol (p i + (va l + va m))
  exact mul_le_mul (le_abs_self _) (mul_le_of_le_one_left this (ga_le (hm_pos (hp i) (v h k)).le _ _)) (mul_nonneg (ga_pos ..).le this) (abs_nonneg _)
lemma WA_bc (A y) : BC (WA A y) := BC.sum _ fun j _ => (BC.const _).mul (vt_bc hF _ _)
lemma core2 (A y) : ∃ v, Gd v ∧ ∫ y, v y*v y ≤ Lam+mm^2/(Lam-mm)-∑ j, ev FS (Nu 0 A) (y j)+9*(Cf+Cd)+od (fun p q => cut A p*ev KB p q) y/(Lam-mm) ∧ ∀ f : SS, Lam*BS (cc A) f^2 ≤ (∫ x, WA A y x*(f x*f x))+(∫ y, v y*f y)^2 := by
  obtain ⟨r1,r2,U⟩ := U_ok hF
  --> r1 : RP U1;  r2 : RP U2
  --> U : ∀ (P y : Space), HI (fun x => vt P y x * ev C2 P x) (ev U1 P y) ∧ HI (fun x => vt P y x * vt P y x * ev C2 P x) (ev U2 P y)
  choose u u1 u2 u3 using vt_pair hF A
  --> u : Space → Space → ℝ
  --> u1 : ∀ (y z : Space), HI (fun x => vt (Nu 0 A) y x * vt (Nu 0 A) z x * ((cc A) x * (cc A) x)) (u y z)
  --> u2 : ∀ (y z : Space), 0 ≤ u y z;  u3 : ∀ (y z : Space), u y z ≤ ev KB y z
  have D := (hF.2.1).1
  --> D : 0 < Lam - mm
  obtain ⟨v,a,b,c⟩ := core1 (WA_bc hF A y) (fun x => sum_nonneg fun j _ => mul_nonneg (cut0 ..) (vt_nn hF ..)) (cc A) (cc_n hF A) D
    ((HI.us fun j => (U (Nu 0 A) (y j)).1.mul (cut A (y j))).c (fun x => by rw [cc_ap hF,WA,sum_mul]; sring) rfl)
    ((HI.us fun i => HI.us fun j => (u1 (y i) (y j)).mul (cut A (y i)*cut A (y j))).c (fun x => by rw [WA,sum_mul_sum]; simp only [sum_mul]; sring) rfl)
  --> v : Space → ℝ;  a : Gd v
  --> b : ∫ (y : Space), v y * v y ≤ Lam + mm ^ 2 / (Lam - mm) - ((1 + 2 * mm / (Lam - mm)) * ∑ i, cut A (y i) * ev U1 (Nu 0 A) (y i) - (∑ i, ∑ i_1, cut A (y i) * cut A (y i_1) * u (y i) (y i_1)) / (Lam - mm))
  --> c : ∀ (f : SS), Lam * (BS (cc A)) f ^ 2 ≤ (∫ (x : Space), WA A y x * (f x * f x)) + (∫ (y : Space), v y * f y) ^ 2
  refine ⟨v,a,b.trans ?_,c⟩
  --> ⊢ Lam + mm ^ 2 / (Lam - mm) - ((1 + 2 * mm / (Lam - mm)) * ∑ i, cut A (y i) * ev U1 (Nu 0 A) (y i) - (∑ i, ∑ i_1, cut A (y i) * cut A (y i_1) * u (y i) (y i_1)) / (Lam - mm)) ≤ …
  have h1 : od (fun p q => cut A p*cut A q*u p q) y ≤ od (fun p q => cut A p*ev KB p q) y := sum_le_sum fun i _ => sum_le_sum fun j _ => by
    --> i : Fin 9;  x✝¹ : i ∈ univ;  j : Fin 9;  x✝ : j ∈ univ
    --> ⊢ (if i = j then 0 else (fun p q => cut A p * cut A q * u p q) (y i) (y j)) ≤ if i = j then 0 else (fun p q => cut A p * ev KB p q) (y i) (y j)
    split_ifs; rfl; /-> h✝ : ¬i = j  ⊢ (fun p q => cut A p * cut A q * u p q) (y i) (y j) ≤ (fun p q => cut A p * ev KB p q) (y i) (y j) -/ exact mul_le_mul (mul_le_of_le_one_right (cut0 ..) (cut1 ..)) (u3 ..) (u2 ..) (cut0 ..)
  have h2 (p) : ev FS (Nu 0 A) p-(Cf+Cd) ≤ (1+2*mm/(Lam-mm))*(cut A p*ev U1 (Nu 0 A) p)-cut A p*cut A p*u p p/(Lam-mm) := by
    have e : ev U2 (Nu 0 A) p = u p p := by rw [← (U _ _).2.e,← (u1 p p).e]; /-> ⊢ ∫ (x : Space), vt (Nu 0 A) p x * vt (Nu 0 A) p x * ev C2 (Nu 0 A) x = ∫ (x : Space), vt (Nu 0 A) p x * vt (Nu 0 A) p x * ((cc A) x * (cc A) x) -/ simp only [cc_ap hF]
    have k := Chk.all hF (S:=addS FS (addS (scl (-(1+2*mm/(Lam-mm))) U1) (scl (1/(Lam-mm)) U2))) (N:=0) (hF.2.2.2.2.2.2.2.2.2.2.2.2.2.2.2.2.2.2.2.2.2.2.2.2.2.2.2.2.1) ((rF hF).add ((r1.sc _).add (r2.sc _))) (Nu 0 A) p
    --> k : ev (addS FS (addS (scl (-(1 + 2 * mm / (Lam - mm))) U1) (scl (1 / (Lam - mm)) U2))) (Nu 0 A) p ≤ Cf
    rw [ev_add,ev_add,r1.es,r2.es,e] at k
    --> k : ev FS (Nu 0 A) p + (-(1 + 2 * mm / (Lam - mm)) * ev U1 (Nu 0 A) p + 1 / (Lam - mm) * u p p) ≤ Cf
    have c0 := cut0 A p; have c1 := cut1 A p; have := u2 p p
    --> c0 : 0 ≤ cut A p;  c1 : cut A p ≤ 1;  this : 0 ≤ u p p
    have l : (1-cut A p)*(ev FS (Nu 0 A) p-Cf) ≤ Cd := by
      rcases le_total 1.3 ‖p-Nu 0 A‖ with s|s
      --> s : 1.3 ≤ ‖p - Nu 0 A‖
      · nlinarith [(hF.2.1).2.2.1,Chk.z hF (S:=FS) (N:=4) (hF.2.2.2.2.2.2.2.2.2.2.2.2.2.2.2.2.2.2.2.2.2.2.1) (rF hF) (sq_nonneg _) (x:=p) (P:=Nu 0 A) (by rintro rfl; norm_num at s) (by unfold ds; /-> ⊢ 1.3 ^ 2 ≤ ‖p - Nu 0 A‖ ^ 2 -/ gcongr)]
      --> s : ‖p - Nu 0 A‖ ≤ 1.3
      · rw [cut,min_eq_left (by linarith)]; /-> ⊢ (1 - max 0 1) * (ev FS (Nu 0 A) p - Cf) ≤ Cd -/ simpa using (hF.2.1).2.2.1
    linear_combination l+cut A p*k+(cut A p*u p p/(Lam-mm))*c1
  have h2 := sum_le_sum (s:=univ) fun j _ => h2 (y j)
  --> h2 : ∑ i, (ev FS (Nu 0 A) (y i) - (Cf + Cd)) ≤ ∑ i, ((1 + 2 * mm / (Lam - mm)) * (cut A (y i) * ev U1 (Nu 0 A) (y i)) - cut A (y i) * cut A (y i) * u (y i) (y i) / (Lam - mm))
  simp only [sum_sub_distrib,← mul_sum,← sum_div,sum_const,card_univ,Fintype.card_fin,nsmul_eq_mul] at h2
  --> h2 : ∑ x, ev FS (Nu 0 A) (y x) - ↑9 * (Cf + Cd) ≤ (1 + 2 * mm / (Lam - mm)) * ∑ i, cut A (y i) * ev U1 (Nu 0 A) (y i) - (∑ i, …) / (Lam - mm)
  rw [od_eq] at h1; push_cast at h2; /-> h1 : ∑ i, ∑ j, cut A (y i) * cut A (y j) * u (y i) (y j) - ∑ i, cut A (y i) * cut A (y i) * u (y i) (y i) ≤ …;  h2 : ∑ x, ev FS (Nu 0 A) (y x) - 9 * (Cf + Cd) ≤ … -/ linear_combination h2+(1/(Lam-mm))*h1
lemma mkOB {k} {V : Space → ℝ} (H : ∀ f : SS, ∃ u, HI (fun x => V x*(f x*f x)) u ∧ 0 ≤ 1/2*BK f f+u+(al*kap+(∑ A ∈ range 4, Cu A+Cm))*BS f f+∑ m ∈ range 11, BS (vv k m) f^2) (y) :
    OB (fun x => V x+WW y x) (e1 k+ecore y) := by
  choose v a b c using fun A => core2 hF A y
  --> v : ℕ → Space → ℝ;  a : ∀ (A : ℕ), Gd (v A)
  --> b : ∀ (A : ℕ), ∫ (y : Space), v A y * v A y ≤ Lam + mm ^ 2 / (Lam - mm) - ∑ j, ev FS (Nu 0 A) (y j) + 9 * (Cf + Cd) + od (fun p q => cut A p * ev KB p q) y / (Lam - mm)
  --> c : ∀ (A : ℕ) (f : SS), Lam * (BS (cc A)) f ^ 2 ≤ (∫ (x : Space), WA A y x * (f x * f x)) + (∫ (y : Space), v A y * f y) ^ 2
  have D := (hF.2.1).1
  --> D : 0 < Lam - mm
  refine ⟨Fin 2 ⊕ Fin 9,inferInstance,Sum.elim (v ·) (fun m => vv k (2+m)),al*kap+(∑ A ∈ range 4, Cu A+Cm),Sum.rec (fun _ => a _) fun _ => ⟨bc_ss _,SchwartzMap.integrable _⟩,?_,fun f => ?_⟩
  --> ⊢ e1 k + ecore y ≤ -9 * (al * kap + (∑ A ∈ range 4, Cu A + Cm)) - ∑ a, ∫ (y : Space), Sum.elim (fun x => v ↑x) (fun m => ⇑(vv k (2 + ↑m))) a y * Sum.elim (fun x => v ↑x) (fun m => ⇑(vv k (2 + ↑m))) a y
  · have : od (fun p q => cut 0 p*ev KB p q) y+od (fun p q => cut 1 p*ev KB p q) y ≤ od (ev KB) y := by
      simp only [od,← sum_add_distrib]; refine sum_le_sum fun i _ => sum_le_sum fun j _ => ?_
      --> i : Fin 9;  x✝¹ : i ∈ univ;  j : Fin 9;  x✝ : j ∈ univ
      --> ⊢ ((if i = j then 0 else cut 0 (y i) * ev KB (y i) (y j)) + if i = j then 0 else cut 1 (y i) * ev KB (y i) (y j)) ≤ if i = j then 0 else ev KB (y i) (y j)
      split_ifs; /-> h✝ : i = j  ⊢ 0 + 0 ≤ 0 -/ simp
      --> h✝ : ¬i = j  ⊢ cut 0 (y i) * ev KB (y i) (y j) + cut 1 (y i) * ev KB (y i) (y j) ≤ ev KB (y i) (y j)
      obtain ⟨u,-,p,q⟩ := vt_pair hF 0 (y i) (y j)
      --> u : ℝ;  p : 0 ≤ u;  q : u ≤ ev KB (y i) (y j)
      rcases cut_c (y i) with h|h <;> rw [h.1] <;> nlinarith [cut1 0 (y i),cut1 1 (y i)]
    simp only [e1,SV_eq hF,ecore,Fintype.sum_sum_type,Fin.sum_univ_two,Sum.elim_inl,Sum.elim_inr,(hS _ _).e,sum_range (n:=9),sum_add_distrib,vv,Fin.val_zero,Fin.val_one]
    --> ⊢ -9 * (al * kap + ∑ A ∈ range 4, Cu A + Cm) - ∑ i, (BS (lcm' nb (VV k (2 + ↑i)) ph)) (lcm' nb (VV k (2 + ↑i)) ph) + (∑ x, ev FS (Nu 0 0) (y x) + ∑ x, ev FS (Nu 0 1) (y x) - 18 * (Cf + Cd) - od (ev KB) y / (Lam - mm) - 2 * (Lam + mm ^ 2 / (Lam - mm))) ≤ … - (((∫ (y : Space), v 0 y * v 0 y) + ∫ (y : Space), v 1 y * v 1 y) + ∑ i, (BS (lcm' nb (VV k (2 + ↑i)) ph)) (lcm' nb (VV k (2 + ↑i)) ph))
    linear_combination b 0+b 1+(1/(Lam-mm))*this
  --> f : SS
  --> ⊢ ∃ u, HI (fun x => (fun x => V x + WW y x) x * (f x * f x)) u ∧ 0 ≤ 1 / 2 * (BK f) f + u + (al * kap + (∑ A ∈ range 4, Cu A + Cm)) * (BS f) f + ∑ a, (∫ (y : Space), Sum.elim (fun x => v ↑x) (fun m => ⇑(vv k (2 + ↑m))) a y * f y) ^ 2
  obtain ⟨u,p,q⟩ := H f
  --> u : ℝ;  p : HI (fun x => V x * (f x * f x)) u
  --> q : 0 ≤ 1 / 2 * (BK f) f + u + (al * kap + (∑ A ∈ range 4, Cu A + Cm)) * (BS f) f + ∑ m ∈ range 11, (BS (vv k m)) f ^ 2
  have I (A) := HI.of ((WA_bc hF A y).im (iss f f))
  --> I : ∀ (A : ℕ), HI (fun x => WA A y x * (f x * f x)) (∫ (x : Space), WA A y x * (f x * f x))
  refine ⟨_,(p.add ((I 0).add (I 1))).c (fun x => by simp only [WW]; ring) rfl,?_⟩
  --> ⊢ 0 ≤ 1 / 2 * (BK f) f + (u + ((∫ (x : Space), WA 0 y x * (f x * f x)) + ∫ (x : Space), WA 1 y x * (f x * f x))) + … + …
  rw [sum_range_add _ 2 9,sum_range_succ _ 1,sum_range_one,vv_core hF k (A:=0) (by omega),vv_core hF k (A:=1) (by omega),sum_range (n:=9)] at q
  --> q : 0 ≤ … + ((BS (√Lam • cc 0)) f ^ 2 + (BS (√Lam • cc 1)) f ^ 2 + ∑ i, (BS (vv k (2 + ↑i))) f ^ 2)
  simp only [map_smul,LinearMap.smul_apply,smul_eq_mul,mul_pow,sq_sqrt (hF.2.1).2.1] at q
  --> q : 0 ≤ … + (Lam * (BS (cc 0)) f ^ 2 + Lam * (BS (cc 1)) f ^ 2 + ∑ i, (BS (vv k (2 + ↑i))) f ^ 2)
  simp only [Fintype.sum_sum_type,Fin.sum_univ_two,Sum.elim_inl,Sum.elim_inr,(hS _ _).e,Fin.val_zero,Fin.val_one]
  --> ⊢ 0 ≤ … + ((∫ (y : Space), v 0 y * f y) ^ 2 + (∫ (y : Space), v 1 y * f y) ^ 2 + ∑ x, (BS (vv k (2 + ↑x))) f ^ 2)
  linarith [c 0 f,c 1 f]
lemma share (x y) : cut 0 y*vt (Nu 0 0) y x+cut 1 y*vt (Nu 0 1) y x+(cut 0 x*vt (Nu 0 0) x y+cut 1 x*vt (Nu 0 1) x y) ≤ ev (radS 7 vf va) x y := by
  have K (y x) : ∃ A<2, (∀ B<2, ds y (Nu 0 A) ≤ ds y (Nu 0 B)) ∧ cut 0 y*vt (Nu 0 0) y x+cut 1 y*vt (Nu 0 1) y x ≤ vt (Nu 0 A) y x := by
    rcases cut_c y with h|h; use 1; swap; use 0
    --> h : cut 1 y = 0 ∧ ds y (Nu 0 0) ≤ ds y (Nu 0 1)
    --> ⊢ 0 < 2 ∧ (∀ B < 2, ds y (Nu 0 0) ≤ ds y (Nu 0 B)) ∧ … ≤ vt (Nu 0 0) y x
    all_goals exact ⟨by omega,fun B _ => by interval_cases B <;> simp [h],by simpa [h] using mul_le_of_le_one_left (vt_nn hF _ y x) (cut1 _ y)⟩
  obtain ⟨A,a,a1,a2⟩ := K y x; obtain ⟨B,b,b1,b2⟩ := K x y
  --> A : ℕ;  a : A < 2;  a1 : ∀ B < 2, ds y (Nu 0 A) ≤ ds y (Nu 0 B)
  --> a2 : cut 0 y * vt (Nu 0 0) y x + cut 1 y * vt (Nu 0 1) y x ≤ vt (Nu 0 A) y x;  B : ℕ;  b : B < 2
  --> b1 : ∀ B_1 < 2, ds x (Nu 0 B) ≤ ds x (Nu 0 B_1)
  --> b2 : cut 0 x * vt (Nu 0 0) x y + cut 1 x * vt (Nu 0 1) x y ≤ vt (Nu 0 B) x y
  refine (add_le_add a2 b2).trans ?_
  --> ⊢ vt (Nu 0 A) y x + vt (Nu 0 B) x y ≤ ev (radS 7 vf va) x y
  rw [vt,vt,← sum_add_distrib,ev_rad]; refine rle fun j h => ?_
  --> j : ℕ;  h : j < 7
  --> ⊢ vf j / 2 * (1 + vs j * (ga (vb j) (Nu 0 A) x - ga (vb j) (Nu 0 A) y)) * ga (va j) y x + vf j / 2 * (1 + vs j * (ga (vb j) (Nu 0 B) y - ga (vb j) (Nu 0 B) x)) * ga (va j) x y ≤ vf j * ga (va j) x y
  obtain ⟨_,_,_,_,_⟩ := (hF.2.2.2.2.2.2.2.1) j h
  --> left✝³ : 0 ≤ vf j;  left✝² : 0 < va j;  left✝¹ : 0 ≤ vs j;  left✝ : vs j ≤ 1;  right✝ : 0 ≤ vb j
  have m {z P Q} (h : ds z P ≤ ds z Q) : ga (vb j) Q z ≤ ga (vb j) P z := by unfold ga; /-> ⊢ rexp (-(vb j * ds z Q)) ≤ rexp (-(vb j * ds z P)) -/ gcongr
  have := ga_pos (va j) x y
  --> this : 0 < ga (va j) x y
  rw [ga_comm _ y x]; /-> ⊢ … * ga (va j) x y + … ≤ vf j * ga (va j) x y -/ linear_combination (vf j/2*vs j*ga (va j) x y)*(m (a1 B b)+m (b1 A a))
lemma pointw (V : Space → ℝ) (k) (x : XN 18) (h : ∀ i j, i ≠ j → x i ≠ x j) :
    QQ (fun p => V p+uu (tk k) p) WW (fun y => e1 k+ecore y) (xu x) (xd x)+QQ (fun p => V p+uu (tk k) p) WW (fun y => e1 k+ecore y) (xd x) (xu x)+eo k ≤ 1/2*∑ i, ∑ j, 1/‖x i-x j‖+∑ i, V (x i) := by
  let g (p q : Space) := 1/‖p-q‖-ev WS p q+Cp
  have gs (p q) : g p q = g q p := by simp only [g,ev_comm _ p,norm_sub_rev p]
  have P {S} (r : RP S) (H : Chk (addS WS S) 6 (-1) 0 Cp 0) {p q} (ne : p ≠ q) : ev S p q ≤ g p q := by
    have := H.ok (hF.1) ((rW hF).add r) le_rfl le_rfl ne.symm (ds_nn ..)
    --> this : ev (addS WS S) p q + -1 / ‖q - p‖ - 0 / ds q p ≤ Cp
    rw [ev_add,norm_sub_rev] at this; simp only [g]; /-> this : ev WS p q + ev S p q + -1 / ‖p - q‖ - 0 / ds q p ≤ Cp  ⊢ ev S p q ≤ 1 / ‖p - q‖ - ev WS p q + Cp -/ linear_combination this
  have A (y : XN 9) (h : ∀ i j, i ≠ j → y i ≠ y j) : 2/(Lam-mm)*od (ev KB) y ≤ od g y := by
    simp only [od,mul_sum]; refine sum_le_sum fun i _ => sum_le_sum fun j _ => ?_
    --> i : Fin 9;  x✝¹ : i ∈ univ;  j : Fin 9;  x✝ : j ∈ univ
    --> ⊢ (2 / (Lam - mm) * if i = j then 0 else ev KB (y i) (y j)) ≤ if i = j then 0 else g (y i) (y j)
    split_ifs with e; simp; rw [← (rK hF).es]; /-> e : ¬i = j  ⊢ ev (scl (2 / (Lam - mm)) KB) (y i) (y j) ≤ g (y i) (y j) -/ exact P ((rK hF).sc _) (hF.2.2.2.2.2.2.2.2.2.2.2.2.2.2.2.2.2.2.2.2.2.2.2.2.1) (h i j e)
  have a1 := A (xu x) fun i j e => h _ _ fun k => e (Fin.castAdd_injective 9 9 k)
  --> a1 : 2 / (Lam - mm) * od (ev KB) (xu x) ≤ od g (xu x)
  have a2 := A (xd x) fun i j e => h _ _ fun k => e (Fin.natAdd_injective 9 9 k)
  --> a2 : 2 / (Lam - mm) * od (ev KB) (xd x) ≤ od g (xd x)
  have B : ∑ i, WW (xd x) (xu x i)+∑ i, WW (xu x) (xd x i) ≤ ∑ i, ∑ j, g (xu x i) (xd x j) := by
    simp only [WW,WA,← sum_add_distrib (f:=fun j => cut 0 _*_)]; conv_lhs => rhs; rw [sum_comm]
    --> ⊢ ∑ i, ∑ x_1, (cut 0 (xd x x_1) * vt (Nu 0 0) (xd x x_1) (xu x i) + cut 1 (xd x x_1) * vt (Nu 0 1) (xd x x_1) (xu x i)) + ∑ y, ∑ x_1, (cut 0 (xu x y) * vt (Nu 0 0) (xu x y) (xd x x_1) + cut 1 (xu x y) * vt (Nu 0 1) (xu x y) (xd x x_1)) ≤ ∑ i, ∑ j, g (xu x i) (xd x j)
    simp only [← sum_add_distrib]
    --> ⊢ ∑ x_1, ∑ x_2, (cut 0 (xd x x_2) * vt (Nu 0 0) (xd x x_2) (xu x x_1) + cut 1 (xd x x_2) * vt (Nu 0 1) (xd x x_2) (xu x x_1) + (cut 0 (xu x x_1) * vt (Nu 0 0) (xu x x_1) (xd x x_2) + cut 1 (xu x x_1) * vt (Nu 0 1) (xu x x_1) (xd x x_2))) ≤ ∑ i, ∑ j, g (xu x i) (xd x j)
    exact sum_le_sum fun i _ => sum_le_sum fun j _ => (share hF _ _).trans (P (.rad fun j h => ((hF.2.2.2.2.2.2.2.1) j h).2.1) (hF.2.2.2.2.2.2.2.2.2.2.2.2.2.2.2.2.2.2.2.2.2.2.2.1) (h _ _ (by simp [Fin.ext_iff]; /-> i : Fin 9;  x✝¹ : i ∈ univ;  j : Fin 9;  x✝ : j ∈ univ  ⊢ ¬↑i = ↑j + 9 -/ omega)))
  have sp (f : Space → ℝ) : ∑ i, f (x i) = ∑ i, f (xu x i)+∑ i, f (xd x i) := Fin.sum_univ_add (a:=9) (b:=9) _
  have C : od g x = od g (xu x)+od g (xd x)+2*∑ i, ∑ j, g (xu x i) (xd x j) := by
    simp only [od_eq]; rw [sp fun p => ∑ j, g p (x j),sp fun p => g p p]; simp only [sp (g _),sum_add_distrib]
    --> ⊢ ∑ x_1, ∑ i, g (xu x x_1) (xu x i) + ∑ x_1, ∑ i, g (xu x x_1) (xd x i) + (∑ x_1, ∑ i, g (xd x x_1) (xu x i) + ∑ x_1, ∑ i, g (xd x x_1) (xd x i)) - (∑ i, g (xu x i) (xu x i) + ∑ i, g (xd x i) (xd x i)) = ∑ x_1, ∑ i, g (xu x x_1) (xu x i) - ∑ i, g (xu x i) (xu x i) + (∑ x_1, ∑ i, g (xd x x_1) (xd x i) - ∑ i, g (xd x i) (xd x i)) + 2 * ∑ x_1, ∑ i, g (xu x x_1) (xd x i)
    rw [sum_comm (f:=fun i j => g (xd x i) (xu x j))]; simp only [gs (xd x _) (xu x _)]; /-> ⊢ … + (∑ x_1, ∑ i, g (xu x x_1) (xd x i) + ∑ x_1, ∑ i, g (xd x x_1) (xd x i)) - … = … -/ ring
  have D : od g x = ∑ i, ∑ j, 1/‖x i-x j‖-od (ev WS) x+306*Cp := by simp [od_eq,g,sum_add_distrib]; /-> ⊢ ∑ x_1, ∑ x_2, ‖x x_1 - x x_2‖⁻¹ - ∑ x_1, ∑ x_2, ev WS (x x_1) (x x_2) + 18 * (18 * Cp) - (-∑ x_1, ev WS (x x_1) (x x_1) + 18 * Cp) = ∑ x_1, ∑ x_2, ‖x x_1 - x x_2‖⁻¹ - (∑ i, ∑ j, ev WS (x i) (x j) - ∑ x_1, ev WS (x x_1) (x x_1)) + 306 * Cp -/ ring
  have O := ons hF (tk k) x
  --> O : ∑ i, (uu (tk k) (x i) - (ev FS (Nu 0 0) (x i) + ev FS (Nu 0 1) (x i))) - ∑ j ∈ range 12, cL (tk k) j - ∑ j ∈ range 3, ∑ A ∈ range 2, cT j A ≤ 1 / 2 * od (ev WS) x
  simp only [sum_sub_distrib,sum_add_distrib,sp] at O
  --> O : ∑ i, uu (tk k) (xu x i) + ∑ i, uu (tk k) (xd x i) - (∑ i, ev FS (Nu 0 0) (xu x i) + ∑ i, ev FS (Nu 0 0) (xd x i) + (∑ i, ev FS (Nu 0 1) (xu x i) + ∑ i, ev FS (Nu 0 1) (xd x i))) - ∑ j ∈ range 12, cL (tk k) j - … ≤ 1 / 2 * od (ev WS) x
  simp only [QQ,ecore,eo,sum_add_distrib,sp V]
  linear_combination O+B+(a1+a2+D-C)/2
end
end
section
open Numerics hiding vol hm mid cou ov kn
def Vn (t : ℝ) (x : Space) := ∑ A ∈ range 4, -ZZ A*(1/‖x-Nu t A‖)
def Rn (t : ℝ) := rep0+∑ A ∈ range 3, ZZ A*(1/√(nd t A 3))
lemma Vn_int (t) (f : SS) : Integrable fun x => Vn t x*f x := by
  simp only [Vn,sum_mul,mul_assoc]; /-> ⊢ Integrable (fun x => ∑ x_1 ∈ range 4, -ZZ x_1 * (1 / ‖x - Nu t x_1‖ * f x)) volume -/ exact integrable_finset_sum _ fun A _ => (sing1 f _).const_mul _
lemma Vn_li (t n) (i : Fin n) : LI fun x => Vn t (x i) := locallyIntegrable_finset_sum _ fun A _ => (li_nuc i (Nu t A)).smul (-ZZ A)
lemma en_eq (t f) : (molecule 18 9 (still++shifted t moving)).energy f = ∫ x, ∑ i, kin i f x+Pot (Vn t) (Rn t) x*f x^2 := by
  have e : still++shifted t moving = [(8,Nu t 0),(8,Nu t 1),(1,Nu t 2),(1,Nu t 3)] := by
    simp [still,shifted,moving,Nu,pt,nx,ny,nz]
  have r : nuclearRepulsion (still++shifted t moving) = Rn t := by
    rw [e]; simp [nuclearRepulsion,Rn,rep0,sum_range_succ,ZZ,nd,Nu,d2_pt,sqrt_ds,nz]; ring
  have c (x : XN 18) : coulomb (still++shifted t moving) x+Rn t = Pot (Vn t) (Rn t) x := by
    rw [Pot,← sum_Iio2 _ (fun i j => by rw [norm_sub_rev]) (by simp),← sum_add_distrib,e,coulomb]; congr 1; refine scg fun i => ?_
    --> i : Fin 18
    --> ⊢ ∑ j < i, 1 / ‖x i - x j‖ - (List.map (fun n => n.1 / ‖x i - n.2‖) [(8, Nu t 0), (8, Nu t 1), (1, Nu t 2), (1, Nu t 3)]).sum = ∑ j < i, 1 / ‖x i - x j‖ + Vn t (x i)
    simp [Vn,sum_range_succ,ZZ]; /-> ⊢ ∑ x_1 < i, ‖x i - x x_1‖⁻¹ - (8 / ‖x i - Nu t 0‖ + (8 / ‖x i - Nu t 1‖ + (‖x i - Nu t 2‖⁻¹ + ‖x i - Nu t 3‖⁻¹))) = ∑ x_1 < i, ‖x i - x x_1‖⁻¹ + (-‖x i - Nu t 3‖⁻¹ + (-‖x i - Nu t 2‖⁻¹ + (-(8 * ‖x i - Nu t 1‖⁻¹) + -(8 * ‖x i - Nu t 0‖⁻¹)))) -/ ring
  simp only [Particles.energy,molecule,kinetic_eq,r,c]
def GM := radS nm mc me
def GP := radS nm (fun i => mc i*exp (me i*DL^2/4)) me
lemma ds3 (x : Space) (t) : ds x (Nu t 3) = x 0^2+x 1^2+(x 2-t)^2 := by simp [ds_eq,Nu,pt,nx,ny,nz]
section
variable (hF : Facts)
include hF
lemma fitok (k) {x} (ne : ∀ A, x ≠ Nu (tk k) A) : ev GP (Nu (tk k) 3) x+∑ A ∈ range 3, ZZ A/‖x-Nu 0 A‖-uu (tk k) x-UG 1 x-UG (k+2) x-∑ A ∈ range 4, eH A/ds x (Nu (tk k) A) ≤ ∑ A ∈ range 4, Cu A := by
  let S (A) := sumS 2 fun b => radS (nu (b+1)) (uf (b+1) A) (ua (b+1))
  have r (A) : RP (addS (UA A) (S A)) := (rUA hF A).add (.sum fun b h => .rad fun l k => ((hF.2.2.2.2.2.2.2.2.2.2.2.1) b h l k).1)
  have g : RP GP := .rad fun i h => ((hF.2.2.2.2.2.2.2.2.2.1) i h).1
  refine le_trans (le_of_eq ?_) (rle fun A h => Chk.ok (S:=addS (scl (ZM A) GP) (scl (-1) (addS (UA A) (S A)))) (N:=10) ((hF.2.2.2.2.2.2.2.2.2.2.2.2.2.2.2.2.2.2.2.2.2.2.2.2.2.2.2.1) A h) (hF.1) ((g.sc _).add ((r A).sc _)) ((hF.2.2.2.2.2.2.2.2.2.2.1) A h).1 le_rfl (ne A) (ds_nn ..))
  --> ⊢ … = ∑ i ∈ range 4, (ev (addS (scl (ZM i) GP) (scl (-1) (addS (UA i) (S i)))) (Nu (tk k) i) x + ZS i / ‖x - Nu (tk k) i‖ - eH i / ds x (Nu (tk k) i))
  have E (b) (h : b<2) : ∑ A ∈ range 4, ev (radS (nu (b+1)) (uf (b+1) A) (ua (b+1))) (Nu (tk k) A) x = ∑ l ∈ range (nu (b+1)), uc (b+1) l*ga (ua (b+1) l) (Nu (tk k) (un (b+1) l)) x := by
    simp only [ev_rad]; rw [sum_comm]; refine rcg fun l hl => ?_
    --> l : ℕ;  hl : l < nu (b + 1)
    --> ⊢ ∑ x_1 ∈ range 4, uf (b + 1) x_1 l * ga (ua (b + 1) l) (Nu (tk k) x_1) x = …
    have : un (b+1) l<4 := by have := ((hF.2.2.2.2.2.2.2.2.2.2.2.1) b h l hl).2; /-> this : un (b + 1) l < b + 3 -/ omega
    simp [uf,this]
  have e : ∑ A ∈ range 4, ev (S A) (Nu (tk k) A) x = UG 1 x+UG (k+2) x := by
    simp only [S,ev_sum]; rw [sum_comm,rcg E,sum_range_succ,sum_range_one]; congr 1
    --> ⊢ ∑ l ∈ range (nu (0 + 1)), uc (0 + 1) l * ga (ua (0 + 1) l) (Nu (tk k) (un (0 + 1) l)) x = UG 1 x
    · refine rcg fun l hl => ?_
      --> l : ℕ;  hl : l < nu (0 + 1)
      --> ⊢ uc (0 + 1) l * ga (ua (0 + 1) l) (Nu (tk k) (un (0 + 1) l)) x = gco 1 l * ga (gex 1 l) (PU 1 l) x
      have := Nu_st ((hF.2.2.2.2.2.2.2.2.2.2.2.1) 0 (by omega) l hl).2
      --> this : ∀ (t : ℝ), Nu t (un (0 + 1) l) = Nu 0 (un (0 + 1) l)
      rw [this,← this (tk 0)]; /-> ⊢ uc (0 + 1) l * ga (ua (0 + 1) l) (Nu (tk 0) (un (0 + 1) l)) x = gco 1 l * ga (gex 1 l) (PU 1 l) x -/ rfl
    --> ⊢ ∑ l ∈ range (nu (1 + 1)), uc (1 + 1) l * ga (ua (1 + 1) l) (Nu (tk k) (un (1 + 1) l)) x = UG (k + 2) x
    · simp [UG,gn,gco,gex,PU,ux,uy,uz,Nu]
  simp only [ev_add,g.es,(r _).es,sum_add_distrib,sum_sub_distrib,← mul_sum,e,uu]
  --> ⊢ … - ∑ A ∈ range 4, ev (UA A) (Nu (tk k) A) x - UG 1 x - UG (k + 2) x - … = ∑ x_1 ∈ range 4, ZM x_1 * ev GP (Nu (tk k) x_1) x + -1 * (∑ A ∈ range 4, ev (UA A) (Nu (tk k) A) x + (UG 1 x + UG (k + 2) x)) + ∑ x_1 ∈ range 4, ZS x_1 / ‖x - Nu (tk k) x_1‖ - ∑ A ∈ range 4, eH A / ds x (Nu (tk k) A)
  simp [sum_range_succ,ZM,ZS,Nu_st (t:=tk k)]; ring
lemma endpoint {k} (hk : k<12) {t} (ht : |t-tk k| ≤ DL) {M : Space → ℝ} (b : BC M) (hM : ∀ x, ev GM (Nu t 3) x ≤ M x) {f : XN 18 → ℝ} (tf : TF f) (p : Pauli 9 f) :
    ∃ (Q : XN 18 → ℝ), (∃ u ≥ 0, HI (fun x => ∑ i, kin i f x+Q x*f x^2) u) ∧ ∀ᵐ x, Q x+eo k ≤ Pot (Vn t) 0 x+∑ i, M (x i)-∑ i, ev GP (Nu (tk k) 3) (x i) := by
  have g : RP GP := .rad fun i h => ((hF.2.2.2.2.2.2.2.2.2.1) i h).1
  have gm : RP GM := .rad fun i h => ((hF.2.2.2.2.2.2.2.2.2.1) i h).1
  have B : BC fun x => M x-ev GP (Nu (tk k) 3) x+uu (tk k) x := (b.sub (g.bc _)).add (BC.sum _ fun A _ => (rUA hF A).bc _)
  obtain ⟨-,-,-,e0,rp,-,-,a0,-⟩ := (hF.2.1)
  --> e0 : 0 ≤ eT;  rp : 0 ≤ r0;  a0 : 0 < ax
  refine ⟨_,whole (V:=fun x => Vn t x+(M x-ev GP (Nu (tk k) 3) x)+uu (tk k) x) (W:=WW) (e:=fun y => e1 k+ecore y) (fun n i => ?_) ?_ ?_ (mkOB hF fun f => ?_) tf p,ae_inj.mono fun x h => (pointw hF _ k x h).trans_eq ?_⟩
  --> n : ℕ;  i : Fin n  ⊢ LI fun x => Vn t (x i) + (M (x i) - ev GP (Nu (tk k) 3) (x i)) + uu (tk k) (x i)
  · simp only [add_assoc]; /-> ⊢ LI fun x => Vn t (x i) + (M (x i) - ev GP (Nu (tk k) 3) (x i) + uu (tk k) (x i)) -/ exact (Vn_li t n i).add (B.c.comp (continuous_apply i)).locallyIntegrable
  --> ⊢ Continuous fun p => WW p.1 p.2
  · unfold WW WA cut vt; /-> ⊢ Continuous fun p => ∑ j, max 0 (min 1 (20 * (1.35 - ‖p.1 j - Nu 0 0‖))) * ∑ j_1 ∈ range 7, vf j_1 / 2 * (1 + vs j_1 * (ga (vb j_1) (Nu 0 0) p.2 - ga (vb j_1) (Nu 0 0) (p.1 j))) * ga (va j_1) (p.1 j) p.2 + ∑ j, max 0 (min 1 (20 * (1.35 - ‖p.1 j - Nu 0 1‖))) * ∑ j_1 ∈ range 7, vf j_1 / 2 * (1 + vs j_1 * (ga (vb j_1) (Nu 0 1) p.2 - ga (vb j_1) (Nu 0 1) (p.1 j))) * ga (va j_1) (p.1 j) p.2 -/ fun_prop
  --> ⊢ Continuous fun y => e1 k + ecore y
  · simp only [ecore,od_eq,FS,KB,ev_sum,ev_rad]; fun_prop
  swap
  --> x : XN 18;  h : ∀ (i j : Fin 18), i ≠ j → x i ≠ x j
  --> ⊢ 1 / 2 * ∑ i, ∑ j, 1 / ‖x i - x j‖ + ∑ i, (Vn t (x i) + (M (x i) - ev GP (Nu (tk k) 3) (x i))) = …
  · simp only [Pot,sum_add_distrib,sum_sub_distrib]; /-> ⊢ 1 / 2 * ∑ i, ∑ j, 1 / ‖x i - x j‖ + (∑ x_1, Vn t (x x_1) + (∑ x_1, M (x x_1) - ∑ x_1, ev GP (Nu (tk k) 3) (x x_1))) = 1 / 2 * ∑ i, ∑ j, 1 / ‖x i - x j‖ + ∑ x_1, Vn t (x x_1) + 0 + ∑ x_1, M (x x_1) - ∑ x_1, ev GP (Nu (tk k) 3) (x x_1) -/ ring
  --> tf : TF f✝;  p : Pauli 9 f✝;  f : SS
  --> ⊢ ∃ u, HI (fun x => (Vn t x + (M x - ev GP (Nu (tk k) 3) x) + uu (tk k) x) * (f x * f x)) u ∧ 0 ≤ 1 / 2 * (BK f) f + u + (al * kap + (∑ A ∈ range 4, Cu A + Cm)) * (BS f) f + ∑ m ∈ range 11, (BS (vv k m)) f ^ 2
  have I := ((HI.of (Vn_int t (mu f f))).add (.of (B.im (iss f f)))).c (g:=fun x => (Vn t x+(M x-ev GP (Nu (tk k) 3) x)+uu (tk k) x)*(f x*f x)) (fun x => by rw [mu_ap]; ring) rfl
  --> I : HI (fun x => (Vn t x + (M x - ev GP (Nu (tk k) 3) x) + uu (tk k) x) * (f x * f x)) ((∫ (x : Space), Vn t x * ((mu f) f) x) + ∫ (x : Space), (M x - ev GP (Nu (tk k) 3) x + uu (tk k) x) * (f x * f x))
  refine ⟨_,I,onebody hF hk (Nu t 3) (Nu (tk k)) _ ?_ f I⟩
  --> ⊢ ∀ᵐ (x : Space), ∃ w, 0 ≤ w ∧ w ≤ eT / ds x (Nu t 3) ∧ w ≤ eT / ds x (Nu t 3) * (rexp (2 * ax * (r0 + DL) ^ 2) * ga ax (Nu (tk k) 3) x ^ 2) ∧ 0 ≤ … + uu (tk k) x + UG 1 x + UG (k + 2) x + ∑ A ∈ range 4, eH A / ds x (Nu (tk k) A) + w + (∑ A ∈ range 4, Cu A + Cm)
  filter_upwards [ane (Nu t 3),ae_all_iff.2 fun A => ane (Nu (tk k) A)] with x n1 n2
  --> x : Space;  n1 : x ≠ Nu t 3;  n2 : ∀ (i : ℕ), x ≠ Nu (tk k) i
  have d := ds_pos n1
  --> d : 0 < ds x (Nu t 3)
  obtain ⟨w,w0,w1,w2,w3⟩ : ∃ w, 0 ≤ w ∧ w ≤ eT/ds x (Nu t 3) ∧ w ≤ eT/ds x (Nu t 3)*(exp (2*ax*(r0+DL)^2)*ga ax (Nu (tk k) 3) x^2) ∧ ev (scl (-1) GM) (Nu t 3) x+1/‖x-Nu t 3‖-w ≤ Cm := by
    rcases le_total r0 ‖x-Nu t 3‖ with c|c
    --> c : r0 ≤ ‖x - Nu t 3‖
    · exact ⟨_,(zero_div _).ge,by rw [zero_div]; positivity,by rw [zero_div]; positivity,Chk.ok (N:=2) (S:=scl (-1) GM) (hF.2.2.2.2.2.2.2.2.2.2.2.2.2.2.2.2.2.2.2.2.2.2.2.2.2.2.1) (hF.1) (gm.sc _) le_rfl (sq_nonneg _) n1 (by unfold ds; /-> ⊢ r0 ^ 2 ≤ ‖x - Nu t 3‖ ^ 2 -/ gcongr)⟩
    --> c : ‖x - Nu t 3‖ ≤ r0
    refine ⟨_,by positivity,le_rfl,le_mul_of_one_le_right (by positivity) ?_,Chk.ok (N:=2) (S:=scl (-1) GM) (hF.2.2.2.2.2.2.2.2.2.2.2.2.2.2.2.2.2.2.2.2.2.2.2.2.2.1) (hF.1) (gm.sc _) e0 le_rfl n1 d.le⟩
    --> ⊢ 1 ≤ rexp (2 * ax * (r0 + DL) ^ 2) * ga ax (Nu (tk k) 3) x ^ 2
    have : ds x (Nu (tk k) 3) ≤ (r0+DL)^2 := by
      unfold ds; gcongr; refine (norm_sub_le_norm_sub_add_norm_sub _ _ _).trans (add_le_add c ?_)
      --> ⊢ ‖Nu t 3 - Nu (tk k) 3‖ ≤ DL
      rw [← sqrt_ds,ds3]; /-> ⊢ √((Nu t 3).ofLp 0 ^ 2 + (Nu t 3).ofLp 1 ^ 2 + ((Nu t 3).ofLp 2 - tk k) ^ 2) ≤ DL -/ simpa [Nu,pt,nx,ny,nz,sqrt_sq_eq_abs] using ht
    rw [ga,sq (exp _),← exp_add,← exp_add]; apply one_le_exp; /-> ⊢ 0 ≤ 2 * ax * (r0 + DL) ^ 2 + (-(ax * ds x (Nu (tk k) 3)) + -(ax * ds x (Nu (tk k) 3))) -/ nlinarith
  refine ⟨w,w0,w1,w2,?_⟩
  --> ⊢ 0 ≤ Vn t x + (M x - ev GP (Nu (tk k) 3) x) + uu (tk k) x + UG 1 x + UG (k + 2) x + ∑ A ∈ range 4, eH A / ds x (Nu (tk k) A) + w + (∑ A ∈ range 4, Cu A + Cm)
  have e : Vn t x = -∑ A ∈ range 3, ZZ A/‖x-Nu 0 A‖-1/‖x-Nu t 3‖ := by simp [Vn,sum_range_succ,Nu_st (t:=t),ZZ]; /-> ⊢ -‖x - Nu t 3‖⁻¹ + (-‖x - Nu 0 2‖⁻¹ + (-(8 * ‖x - Nu 0 1‖⁻¹) + -(8 * ‖x - Nu 0 0‖⁻¹))) = -‖x - Nu 0 2‖⁻¹ + (-(8 / ‖x - Nu 0 1‖) + -(8 / ‖x - Nu 0 0‖)) - ‖x - Nu t 3‖⁻¹ -/ ring
  rw [gm.es] at w3; /-> w3 : -1 * ev GM (Nu t 3) x + 1 / ‖x - Nu t 3‖ - w ≤ Cm -/ linarith [fitok hF k n2,hM x]
lemma lower {L : ℝ} (H : ∀ k<11, ∀ b<2, L ≤ eo (k+b)+rep0+∑ A ∈ range 3, ZZ A*tg (tk k+DL/2) (tk (k+b)) A) {t} (ht : t ∈ Set.Icc (1.6:ℝ) 2.4) {f} (st : (molecule 18 9 (still++shifted t moving)).IsState f) :
    L ≤ (molecule 18 9 (still++shifted t moving)).energy f := by
  have tf : TF f := ⟨st.1,st.2.1⟩
  have D : 0<DL := by norm_num [DL]
  obtain ⟨k,hk,s,s0,s1,e⟩ : ∃ k<11, ∃ s, 0 ≤ s ∧ s ≤ 1 ∧ t = tk k+s*DL := by
    rcases ht.2.eq_or_lt with h|h
    --> h : t = 2.4
    · exact ⟨10,by omega,1,by norm_num [h,tk,DL]⟩
    --> h : t < 2.4
    have p := div_nonneg (sub_nonneg.2 ht.1) D.le
    --> p : 0 ≤ (t - 1.6) / DL
    exact ⟨⌊(t-1.6)/DL⌋₊,(Nat.floor_lt p).2 (by rw [div_lt_iff₀ D]; norm_num [DL]; linarith),_,sub_nonneg.2 (Nat.floor_le p),by linarith [Nat.lt_floor_add_one ((t-1.6)/DL)],by unfold tk; field_simp; /-> ⊢ t = 1.6 + DL * ↑⌊(t - 1.6) / DL⌋₊ + (t - 1.6 - DL * ↑⌊(t - 1.6) / DL⌋₊) -/ ring⟩
  have k1 : tk (k+1) = tk k+DL := by simp [tk]; /-> ⊢ 1.6 + (↑k + 1) * DL = 1.6 + ↑k * DL + DL -/ ring
  have g : RP GP := .rad fun i h => ((hF.2.2.2.2.2.2.2.2.2.1) i h).1
  have b := ((BC.const (1-s)).mul (g.bc (Nu (tk k) 3))).add ((BC.const s).mul (g.bc (Nu (tk (k+1)) 3)))
  --> b : BC fun x => (1 - s) * ev GP (Nu (tk k) 3) x + s * ev GP (Nu (tk (k + 1)) 3) x
  have hM (x) : ev GM (Nu t 3) x ≤ (1-s)*ev GP (Nu (tk k) 3) x+s*ev GP (Nu (tk (k+1)) 3) x := by
    simp only [GM,GP,ev_rad,mul_sum,← sum_add_distrib,ga]; refine rle fun i h => ?_
    --> i : ℕ;  h : i < nm
    --> ⊢ mc i * rexp (-(me i * ds x (Nu t 3))) ≤ (1 - s) * (mc i * rexp (me i * DL ^ 2 / 4) * rexp (-(me i * ds x (Nu (tk k) 3)))) + s * (mc i * rexp (me i * DL ^ 2 / 4) * rexp (-(me i * ds x (Nu (tk (k + 1)) 3))))
    have := ((hF.2.2.2.2.2.2.2.2.2.1) i h).2
    --> this : 0 ≤ mc i
    linear_combination mc i*chord (D:=DL) (s:=ds x (Nu t 3)) (u:=ds x (Nu (tk k) 3)) (v:=ds x (Nu (tk (k+1)) 3)) ((hF.2.2.2.2.2.2.2.2.2.1) i h).1.le s0 s1 (by simp only [ds3,e,k1]; /-> ⊢ x.ofLp 0 ^ 2 + x.ofLp 1 ^ 2 + (x.ofLp 2 - (tk k + s * DL)) ^ 2 = (1 - s) * (x.ofLp 0 ^ 2 + x.ofLp 1 ^ 2 + (x.ofLp 2 - tk k) ^ 2) + s * (x.ofLp 0 ^ 2 + x.ofLp 1 ^ 2 + (x.ofLp 2 - (tk k + DL)) ^ 2) - s * (1 - s) * DL ^ 2 -/ ring)
  obtain ⟨Q,⟨u,u0,u1⟩,u2⟩ := endpoint hF (k:=k) (by omega) (abs_le.2 (by constructor <;> nlinarith)) b hM tf st.2.2.1
  --> Q : XN 18 → ℝ
  --> u2 : ∀ᵐ (x : XN 18), Q x + eo k ≤ Pot (Vn t) 0 x + ∑ i, ((1 - s) * ev GP (Nu (tk k) 3) (x i) + s * ev GP (Nu (tk (k + 1)) 3) (x i)) - ∑ i, ev GP (Nu (tk k) 3) (x i)
  --> u : ℝ;  u0 : u ≥ 0;  u1 : HI (fun x => ∑ i, kin i f x + Q x * f x ^ 2) u
  obtain ⟨R,⟨v,v0,v1⟩,v2⟩ := endpoint hF (k:=k+1) (by omega) (abs_le.2 (by constructor <;> nlinarith)) b hM tf st.2.2.1
  --> R : XN 18 → ℝ
  --> v2 : ∀ᵐ (x : XN 18), R x + eo (k + 1) ≤ Pot (Vn t) 0 x + ∑ i, ((1 - s) * ev GP (Nu (tk k) 3) (x i) + s * ev GP (Nu (tk (k + 1)) 3) (x i)) - ∑ i, ev GP (Nu (tk (k + 1)) 3) (x i)
  --> v : ℝ;  v0 : v ≥ 0;  v1 : HI (fun x => ∑ i, kin i f x + R x * f x ^ 2) v
  have s2 := sub_nonneg.2 s1
  --> s2 : 0 ≤ 1 - s
  have r : L ≤ (1-s)*eo k+s*eo (k+1)+Rn t := by
    have : ∑ A ∈ range 3, ((1-s)*(ZZ A*tg (tk k+DL/2) (tk k) A)+s*(ZZ A*tg (tk k+DL/2) (tk (k+1)) A)) ≤ ∑ A ∈ range 3, ZZ A*(1/√(nd t A 3)) := rle fun A h => by
      --> A : ℕ;  h : A < 3
      --> ⊢ (1 - s) * (ZZ A * tg (tk k + DL / 2) (tk k) A) + s * (ZZ A * tg (tk k + DL / 2) (tk (k + 1)) A) ≤ ZZ A * (1 / √(nd t A 3))
      have z : 0 ≤ ZZ A := by unfold ZZ; /-> ⊢ 0 ≤ ↑(if A < 2 then 8 else 1) -/ positivity
      have n (t) : nd t A 3 = ds (Nu 0 A) (Nu t 3) := by rw [← Nu_st h t]; /-> ⊢ nd t A 3 = ds (Nu t A) (Nu t 3) -/ exact d2_pt ..
      have p : 0<nd t A 3 := by have := ht.1; /-> this : 1.6 ≤ t -/ interval_cases A <;> norm_num [nd,d2,nx,ny,nz] <;> nlinarith
      have c : nd t A 3 ≤ (1-s)*nd (tk k) A 3+s*nd (tk (k+1)) A 3 := by simp only [n,ds3,e,k1]; /-> ⊢ (Nu 0 A).ofLp 0 ^ 2 + (Nu 0 A).ofLp 1 ^ 2 + ((Nu 0 A).ofLp 2 - (tk k + s * DL)) ^ 2 ≤ (1 - s) * ((Nu 0 A).ofLp 0 ^ 2 + (Nu 0 A).ofLp 1 ^ 2 + ((Nu 0 A).ofLp 2 - tk k) ^ 2) + s * ((Nu 0 A).ofLp 0 ^ 2 + (Nu 0 A).ofLp 1 ^ 2 + ((Nu 0 A).ofLp 2 - (tk k + DL)) ^ 2) -/ linarith [show 0 ≤ s*(1-s)*DL^2 by positivity]
      unfold tg; /-> ⊢ (1 - s) * (ZZ A * ((3 * nd (tk k + DL / 2) A 3 - nd (tk k) A 3) / (2 * √(nd (tk k + DL / 2) A 3) ^ 3))) + s * (ZZ A * ((3 * nd (tk k + DL / 2) A 3 - nd (tk (k + 1)) A 3) / (2 * √(nd (tk k + DL / 2) A 3) ^ 3))) ≤ ZZ A * (1 / √(nd t A 3)) -/ linear_combination ZZ A*((tang ((hF.2.2.2.2.2.2.2.2.2.2.2.2.2.2.2.2.2.2.2.2.2.2.2.2.2.2.2.2.2.2.2.2.2.2.1) k hk A h) p).1+(1/(2*√(nd (tk k+DL/2) A 3)^3))*c)
    simp only [sum_add_distrib,← mul_sum] at this
    --> this : (1 - s) * ∑ i ∈ range 3, ZZ i * tg (tk k + DL / 2) (tk k) i + s * ∑ i ∈ range 3, ZZ i * tg (tk k + DL / 2) (tk (k + 1)) i ≤ …
    have a := H k hk 0 (by omega); rw [add_zero] at a
    --> a : L ≤ eo k + rep0 + ∑ A ∈ range 3, ZZ A * tg (tk k + DL / 2) (tk k) A
    unfold Rn; /-> ⊢ L ≤ (1 - s) * eo k + s * eo (k + 1) + (rep0 + ∑ A ∈ range 3, ZZ A * (1 / √(nd t A 3))) -/ linear_combination this+(1-s)*a+s*H k hk 1 (by omega)
  have li : LI (Pot (Vn t) (Rn t)) := by
    have a (i j : Fin 18) : LI fun x => 1/‖x i-x j‖ := by
      by_cases h : j=i
      --> h : j = i
      · simp only [h,sub_self]; /-> ⊢ LI fun x => 1 / ‖0‖ -/ exact locallyIntegrable_const _
      --> h : ¬j = i
      · exact li_ee h
    exact (((locallyIntegrable_finset_sum univ fun i _ => locallyIntegrable_finset_sum univ fun j _ => a i j).smul (1/2:ℝ)).add (locallyIntegrable_finset_sum univ fun i _ => Vn_li t 18 i)).add (locallyIntegrable_const _)
  rw [en_eq]
  --> ⊢ L ≤ ∫ (x : XN 18), ∑ i, kin i f x + Pot (Vn t) (Rn t) x * f x ^ 2
  refine le_trans ?_ ((((u1.mul (1-s)).add (v1.mul s)).add ((HI.mk tf.i st.2.2.2).mul L)).ale (.of ((HI.us fun i => .of (tf.ik i)).add (.of (tf.iv li))).i) ?_)
  --> ⊢ L ≤ (1 - s) * u + s * v + L * 1
  · nlinarith
  --> ⊢ ∀ᵐ (x : XN 18), (1 - s) * (∑ i, kin i f x + Q x * f x ^ 2) + s * (∑ i, kin i f x + R x * f x ^ 2) + L * f x ^ 2 ≤ …
  filter_upwards [u2,v2] with x a c
  --> x : XN 18
  --> a : Q x + eo k ≤ Pot (Vn t) 0 x + ∑ i, ((1 - s) * ev GP (Nu (tk k) 3) (x i) + s * ev GP (Nu (tk (k + 1)) 3) (x i)) - ∑ i, ev GP (Nu (tk k) 3) (x i)
  --> c : R x + eo (k + 1) ≤ Pot (Vn t) 0 x + ∑ i, ((1 - s) * ev GP (Nu (tk k) 3) (x i) + s * ev GP (Nu (tk (k + 1)) 3) (x i)) - ∑ i, ev GP (Nu (tk (k + 1)) 3) (x i)
  simp only [Pot,sum_add_distrib,← mul_sum] at a c ⊢
  --> a : Q x + eo k ≤ 1 / 2 * ∑ i, ∑ j, 1 / ‖x i - x j‖ + ∑ i, Vn t (x i) + 0 + ((1 - s) * ∑ i, ev GP (Nu (tk k) 3) (x i) + s * ∑ i, ev GP (Nu (tk (k + 1)) 3) (x i)) - ∑ i, ev GP (Nu (tk k) 3) (x i)
  --> c : R x + eo (k + 1) ≤ 1 / 2 * ∑ i, ∑ j, 1 / ‖x i - x j‖ + ∑ i, Vn t (x i) + 0 + ((1 - s) * ∑ i, ev GP (Nu (tk k) 3) (x i) + s * …) - ∑ i, ev GP (Nu (tk (k + 1)) 3) (x i)
  --> ⊢ … ≤ ∑ i, kin i f x + (1 / 2 * ∑ i, ∑ j, 1 / ‖x i - x j‖ + ∑ i, Vn t (x i) + Rn t) * f x ^ 2
  linear_combination f x^2*((1-s)*a+s*c+r)
lemma finish {L U : ℝ} (H : ∀ k<11, ∀ b<2, L ≤ eo (k+b)+rep0+∑ A ∈ range 3, ZZ A*tg (tk k+DL/2) (tk (k+b)) A) {t} (ht : t ∈ Set.Icc (1.6:ℝ) 2.4)
    (G : ∃ g, TF g ∧ Pauli 9 g ∧ ∫ x, g x^2 = 1 ∧ ∫ x, ∑ i, kin i g x+Pot (Vn t) (Rn t) x*g x^2 < U) : Claim L ∧ ¬Claim U := by
  obtain ⟨g,a,b,c,d⟩ := G
  --> g : XN 18 → ℝ;  a : TF g;  b : Pauli 9 g;  c : ∫ (x : XN 18), g x ^ 2 = 1
  --> d : ∫ (x : XN 18), ∑ i, kin i g x + Pot (Vn t) (Rn t) x * g x ^ 2 < U
  have st (t) : (molecule 18 9 (still++shifted t moving)).IsState g := ⟨a.s,a.c,b,c⟩
  have l : ∀ e ∈ curve '' Set.Icc 1.6 2.4, L ≤ e := by
    rintro _ ⟨t,ht,rfl⟩; /-> ht✝ : t✝ ∈ Set.Icc 1.6 2.4;  d : ∫ (x : XN 18), ∑ i, kin i g x + Pot (Vn t✝) (Rn t✝) x * g x ^ 2 < U  ⊢ L ≤ curve t -/ exact le_csInf ⟨_,g,st t,rfl⟩ (by rintro _ ⟨f,h,rfl⟩; /-> f : (Fin 18 → Space) → ℝ;  h : f ∈ {ψ | (molecule 18 9 (still ++ shifted t moving)).IsState ψ}  ⊢ L ≤ (molecule 18 9 (still ++ shifted t moving)).energy f -/ exact lower hF H ht h)
  refine ⟨le_csInf ⟨_,t,ht,rfl⟩ l,not_le.2 ((csInf_le ⟨L,l⟩ ⟨t,ht,rfl⟩).trans_lt (lt_of_le_of_lt ?_ d))⟩
  --> ⊢ curve t ≤ ∫ (x : XN 18), ∑ i, kin i g x + Pot (Vn t) (Rn t) x * g x ^ 2
  rw [← en_eq]; /-> ⊢ curve t ≤ (molecule 18 9 (still ++ shifted t moving)).energy g -/ exact csInf_le ⟨L,by rintro _ ⟨f,h,rfl⟩; exact lower hF H ht h⟩ ⟨g,st t,rfl⟩
end
end
section
section
variable {O Q T : Type} [Fintype O] [Fintype Q] [DecidableEq O] [DecidableEq Q] [AddCommGroup T] [Module ℝ T]
open Sum (inl inr)
def Gam (f : O ⊕ Q → O ⊕ Q → ℝ) (i : O) (a : Q) (j : O) (b : Q) := (if i=j then (if a=b then ∑ l, f (inl l) (inl l) else 0)+f (inr a) (inr b) else 0)-if a=b then f (inl j) (inl i) else 0
def LL (f : O ⊕ Q → O ⊕ Q → O → Q → ℝ) (i : O) (a : Q) := ∑ k, f (inl k) (inl k) i a+∑ c, f (inr a) (inr c) i c-∑ k, f (inl k) (inl i) k a
def Msg (h : O ⊕ Q → O ⊕ Q → ℝ) (W : O ⊕ Q → O ⊕ Q → O ⊕ Q → O ⊕ Q → ℝ) (i : O) (a : Q) (j : O) (b : Q) := Gam h i a j b+(LL (fun p q i a => Gam (W p q) i a j b) i a+W (inr a) (inl i) (inl j) (inr b)+W (inl j) (inr b) (inr a) (inl i)+
  (if i=j then (if a=b then ∑ k, ∑ c, W (inl k) (inr c) (inr c) (inl k) else 0)-∑ k, W (inl k) (inr b) (inr a) (inl k) else 0)-if a=b then ∑ c, W (inl j) (inr c) (inr c) (inl i) else 0)/2
def Evac (h : O ⊕ Q → O ⊕ Q → ℝ) (W : O ⊕ Q → O ⊕ Q → O ⊕ Q → O ⊕ Q → ℝ) := ∑ k, h (inl k) (inl k)+(∑ k, ∑ l, W (inl k) (inl k) (inl l) (inl l)+∑ k, ∑ c, W (inl k) (inr c) (inr c) (inl k))/2
def Ecid (h : O ⊕ Q → O ⊕ Q → ℝ) (W : O ⊕ Q → O ⊕ Q → O ⊕ Q → O ⊕ Q → ℝ) (t : O → Q → O → Q → ℝ) := 2*Evac h W+∑ k, ∑ l, W (inl k) (inl k) (inl l) (inl l)+
  ∑ i, ∑ a, ∑ k, ∑ c, t i a k c*(W (inl i) (inr a) (inl k) (inr c)+W (inr a) (inl i) (inr c) (inl k)+∑ j, ∑ b, Msg h W i a j b*t j b k c+∑ j, ∑ b, Msg h W k c j b*t i a j b+LL (fun p q j b => LL (fun r s l d => W p q r s*t j b l d) k c) i a)
structure Alg (O Q : Type) [DecidableEq O] [DecidableEq Q] (B : T →ₗ[ℝ] T →ₗ[ℝ] ℝ) where
  E : O ⊕ Q → O ⊕ Q → T →ₗ[ℝ] T
  adj : ∀ p q x y, B (E p q x) y = B x (E q p y)
  com : ∀ p q r s x, E p q (E r s x) = E r s (E p q x)+(if q=r then E p s x else 0)-if s=p then E r q x else 0
variable {B : T →ₗ[ℝ] T →ₗ[ℝ] ℝ} (G : Alg O Q B)
def Alg.A (i : O) (a : Q) := G.E (inr a) (inl i)
def Alg.Vac (x : T) := (∀ k l, G.E (inl k) (inl l) x = if k=l then x else 0) ∧ ∀ p c, G.E p (inr c) x = 0
lemma Alg.r0 (i a) : G.E (inr a) (inl i) = G.A i a := rfl
lemma Alg.r1 (p q j b x) : G.E p q (G.A j b x) = G.A j b (G.E p q x)+(if q=inr b then G.E p (inl j) x else 0)-if inl j=p then G.E (inr b) q x else 0 := G.com ..
lemma Alg.r2 (i a x y) : B (G.A i a x) y = B x (G.E (inl i) (inr a) y) := G.adj ..
lemma Alg.r3 {x} (h : G.Vac x) (i a y) : B x (G.A i a y) = 0 := by rw [Alg.A,← G.adj,h.2]; /-> ⊢ (B 0) y = 0 -/ simp
lemma lin_ite {U} [AddCommGroup U] [Module ℝ U] (f : T →ₗ[ℝ] U) (p : Prop) [Decidable p] (x) : f (if p then x else 0) = if p then f x else 0 := by split_ifs <;> simp
def Alg.H (h : O ⊕ Q → O ⊕ Q → ℝ) (W : O ⊕ Q → O ⊕ Q → O ⊕ Q → O ⊕ Q → ℝ) : T →ₗ[ℝ] T := ∑ p, ∑ q, h p q•G.E p q+(1/2:ℝ)•∑ p, ∑ q, ∑ r, ∑ s, W p q r s•(G.E p q ∘ₗ G.E r s)
lemma Alg.Hap (h W x y) : B x (G.H h W y) = ∑ p, ∑ q, h p q*B x (G.E p q y)+1/2*∑ p, ∑ q, ∑ r, ∑ s, W p q r s*B x (G.E p q (G.E r s y)) := by simp [Alg.H,-Fintype.sum_sum_type]
lemma Alg.w0 {x y} (k : G.Vac y) (i a j b) : B (G.A i a x) (G.A j b y) = if i=j then if a=b then B x y else 0 else 0 := by
  simp [G.r1,G.r2,k.1,k.2,lin_ite]; /-> ⊢ (if a = b then if i = j then (B x) y else 0 else 0) = if i = j then if a = b then (B x) y else 0 else 0 -/ grind
lemma Alg.w1 {x} {y : O ⊕ Q → O ⊕ Q → O → Q → T} (h : G.Vac x) (k : ∀ p q j b, G.Vac (y p q j b)) (i a) :
    ∑ p, ∑ q, ∑ j, ∑ b, B (G.A i a x) (G.E p q (G.A j b (y p q j b))) = LL (fun p q j b => B x (y p q j b)) i a := by
  simp [G.r0,G.r1,G.r2,G.r3 h,(k _ _ _ _).1,(k _ _ _ _).2,lin_ite,LL,sum_add_distrib]
lemma Alg.w2 {x y} (h : G.Vac x) (k : G.Vac y) (f W i a j b) : B (G.A i a x) (G.H f W (G.A j b y)) = Msg f W i a j b*B x y := by
  rw [G.Hap]
  --> ⊢ ∑ p, ∑ q, f p q * (B ((G.A i a) x)) ((G.E p q) ((G.A j b) y)) + 1 / 2 * ∑ p, ∑ q, ∑ r, ∑ s, W p q r s * (B ((G.A i a) x)) ((G.E p q) ((G.E r s) ((G.A j b) y))) = Msg f W i a j b * (B x) y
  simp only [Fintype.sum_sum_type,G.r0,G.r1,G.r2,G.r3 h,k.1,k.2,lin_ite,map_add,map_sub,map_zero,reduceCtorEq,if_false,Sum.inl.injEq,Sum.inr.injEq,ite_self,add_zero,zero_add,sub_zero,mul_zero,sum_const_zero]
  generalize B x y = z
  --> z : ℝ  ⊢ (long)
  simp only [Msg,LL,Gam,mul_add,mul_sub,mul_ite,mul_zero,sum_add_distrib,sum_sub_distrib,sum_ite_irrel,sum_const_zero,sum_ite_eq,sum_ite_eq',mem_univ,if_true,← sum_mul,@eq_comm _ j i,@eq_comm _ b a,ite_self]
  split_ifs <;> subst_vars <;> ring
lemma Alg.w3 {x} (h : G.Vac x) (f W) : B x (G.H f W x) = Evac f W*B x x := by
  rw [G.Hap]; simp [G.r0,G.r1,G.r3 h,h.1,h.2,lin_ite,Evac,sum_add_distrib,← sum_mul]; /-> ⊢ (∑ i, f (inl i) (inl i)) * (B x) x + 2⁻¹ * ((∑ i, ∑ i_1, W (inl i) (inl i) (inl i_1) (inl i_1)) * (B x) x + (∑ i, ∑ i_1, W (inl i) (inr i_1) (inr i_1) (inl i)) * (B x) x) = (∑ i, f (inl i) (inl i) + (∑ k, ∑ l, W (inl k) (inl k) (inl l) (inl l) + ∑ k, ∑ c, W (inl k) (inr c) (inr c) (inl k)) / 2) * (B x) x -/ ring
lemma cid (K : Alg O Q B) (c : ∀ p q r s x, K.E p q (G.E r s x) = G.E r s (K.E p q x)) {D} (g : G.Vac D) (k : K.Vac D) (h W) (t : O → Q → O → Q → ℝ)
    {P} (hP : P = D+∑ i, ∑ a, ∑ k, ∑ c, t i a k c•G.A i a (K.A k c D)) :
    B P P = (1+∑ i, ∑ a, ∑ k, ∑ c, t i a k c*t i a k c)*B D D ∧
    B P (G.H h W P)+B P (K.H h W P)+∑ p, ∑ q, ∑ r, ∑ s, W p q r s*B P (G.E p q (K.E r s P)) = Ecid h W t*B D D := by
  have gv {x} (v : G.Vac x) (p q) : G.Vac (K.E p q x) := ⟨fun _ _ => by rw [← c,v.1,lin_ite],fun _ _ => by rw [← c,v.2,map_zero]⟩
  have ga (i a) : G.Vac (K.A i a D) := gv g _ _
  have ka (i a) : K.Vac (G.A i a D) := ⟨fun _ _ => by rw [Alg.A,c,k.1,lin_ite],fun _ _ => by rw [Alg.A,c,k.2,map_zero]⟩
  have ca (p q i a x) : K.E p q (G.A i a x) = G.A i a (K.E p q x) := c ..
  have aa (p q i a x) : K.A p q (G.A i a x) = G.A i a (K.A p q x) := c ..
  have gh (p q x) : G.H h W (K.E p q x) = K.E p q (G.H h W x) := by simp [Alg.H,c,-Fintype.sum_sum_type]
  have kh (p q x) : K.H h W (G.E p q x) = G.E p q (K.H h W x) := by simp [Alg.H,c,-Fintype.sum_sum_type]
  have X (M : T →ₗ[ℝ] T) : B P (M P) = B D (M D)+∑ i, ∑ a, ∑ k, ∑ c, t i a k c*(B D (M (G.A i a (K.A k c D)))+B (G.A i a (K.A k c D)) (M D)+B (G.A i a (K.A k c D)) (M (∑ i, ∑ a, ∑ k, ∑ c, t i a k c•G.A i a (K.A k c D)))) := by
    rw [hP]; generalize e : (∑ i, ∑ a, ∑ k, ∑ c, t i a k c•G.A i a (K.A k c D)) = Y
    --> Y : T;  e : ∑ i, ∑ a, ∑ k, ∑ c, t i a k c • (G.A i a) ((K.A k c) D) = Y
    --> ⊢ (B (D + Y)) (M (D + Y)) = (B D) (M D) + ∑ i, ∑ a, ∑ k, ∑ c, t i a k c * (… + (B ((G.A i a) ((K.A k c) D))) (M Y))
    have this (L : T →ₗ[ℝ] ℝ) : L Y = ∑ i, ∑ a, ∑ k, ∑ c, t i a k c*L (G.A i a (K.A k c D)) := by simp [← e]
    have z := this (B D ∘ₗ M+B.flip (M D)+B.flip (M Y))
    --> z : (B D ∘ₗ M + B.flip (M D) + B.flip (M Y)) Y = ∑ i, ∑ a, ∑ k, ∑ c, t i a k c * (B D ∘ₗ M + B.flip (M D) + B.flip (M Y)) ((G.A i a) ((K.A k c) D))
    simp only [LinearMap.add_apply,LinearMap.comp_apply,LinearMap.flip_apply,map_add] at z ⊢; /-> z : (B D) (M Y) + (B Y) (M D) + (B Y) (M Y) = ∑ i, ∑ a, ∑ k, ∑ c, t i a k c * ((B D) (M ((G.A i a) ((K.A k c) D))) + (B ((G.A i a) ((K.A k c) D))) (M D) + (B ((G.A i a) ((K.A k c) D))) (M Y))  ⊢ (B D) (M D) + (B Y) (M D) + ((B D) (M Y) + (B Y) (M Y)) = … -/ linarith
  constructor
  --> ⊢ (B P) P = (1 + ∑ i, ∑ a, ∑ k, ∑ c, t i a k c * t i a k c) * (B D) D
  · refine (X .id).trans ?_
    --> ⊢ (B D) (LinearMap.id D) + ∑ i, ∑ a, ∑ k, ∑ c, t i a k c * ((B D) (LinearMap.id ((G.A i a) ((K.A k c) D))) + (B ((G.A i a) ((K.A k c) D))) (LinearMap.id D) + (B ((G.A i a) ((K.A k c) D))) (LinearMap.id (∑ i, ∑ a, ∑ k, ∑ c, t i a k c • (G.A i a) ((K.A k c) D)))) = …
    simp only [LinearMap.id_apply,map_sum,map_smul,G.w0 (ga _ _),K.w0 k]
    --> ⊢ (B D) D + ∑ x, ∑ x_1, ∑ x_2, ∑ x_3, t x x_1 x_2 x_3 * ((B D) ((G.A x x_1) ((K.A x_2 x_3) D)) + (B ((G.A x x_1) ((K.A x_2 x_3) D))) D + ∑ x_4, ∑ x_5, ∑ x_6, ∑ x_7, t x_4 x_5 x_6 x_7 • if x = x_4 then if x_1 = x_5 then if x_2 = x_6 then if x_3 = x_7 then (B D) D else 0 else 0 else 0 else 0) = …
    simp [G.r3 g,G.r2,g.2,add_mul,sum_mul,mul_assoc]
  --> ⊢ (B P) ((G.H h W) P) + (B P) ((K.H h W) P) + ∑ p, ∑ q, ∑ r, ∑ s, W p q r s * (B P) ((G.E p q) ((K.E r s) P)) = Ecid h W t * (B D) D
  obtain ⟨M,hM⟩ : ∃ M : T →ₗ[ℝ] T, ∀ x y, B x (M y) = ∑ p, ∑ q, ∑ r, ∑ s, W p q r s*B x (G.E p q (K.E r s y)) := ⟨∑ p, ∑ q, ∑ r, ∑ s, W p q r s•(G.E p q ∘ₗ K.E r s),by simp [-Fintype.sum_sum_type]⟩
  have m0 : B D (M D) = (∑ k, ∑ l, W (inl k) (inl k) (inl l) (inl l))*B D D := by
    simp [hM,k.1,k.2,g.1,g.2,K.r0,G.r0,G.r3 g,K.r3 k,(ga _ _).1,(ga _ _).2,lin_ite,sum_mul]
  have m1 (i a j b) : B D (M (G.A i a (K.A j b D))) = W (inl i) (inr a) (inl j) (inr b)*B D D := by
    have v (r s) := gv (ga j b) r s
    --> v : ∀ (r s : O ⊕ Q), G.Vac ((K.E r s) ((K.A j b) D))
    simp only [hM,ca,Fintype.sum_sum_type,G.r0,G.r3 g,G.r1,(v _ _).1,(v _ _).2]
    simp [K.r0,K.r1,k.1,k.2,G.r3 g,K.r3 k,lin_ite]
  have m2 (i a j b) : B (G.A i a (K.A j b D)) (M D) = W (inr a) (inl i) (inr b) (inl j)*B D D := by
    simp [hM,k.1,k.2,g.1,g.2,K.r0,G.r0,G.r1,K.r1,G.r2,K.r2,(ga _ _).1,(ga _ _).2,lin_ite]
  have m3 (i a l d) : B (G.A i a (K.A l d D)) (M (∑ i, ∑ a, ∑ k, ∑ c, t i a k c•G.A i a (K.A k c D))) = LL (fun p q j b => LL (fun r s l d => W p q r s*t j b l d) l d) i a*B D D := by
    have v (r s j b) := gv (ga j b) r s
    --> v : ∀ (r s : O ⊕ Q) (j : O) (b : Q), G.Vac ((K.E r s) ((K.A j b) D))
    have e := G.w1 (y:=fun p q j b => ∑ r, ∑ s, ∑ l, ∑ d, K.E r s (K.A l d ((W p q r s*t j b l d)•D))) (ga l d) (fun p q j b => by constructor <;> intros <;> simp [(v _ _ _ _).1,(v _ _ _ _).2,-Fintype.sum_sum_type]) i a
    --> e : ∑ p, ∑ q, ∑ j, ∑ b, (B ((G.A i a) ((K.A l d) D))) ((G.E p q) ((G.A j b) (∑ r, ∑ s, ∑ l, ∑ d, (K.E r s) ((K.A l d) ((W p q r s * t j b l d) • D))))) = LL (fun p q j b => (B ((K.A l d) D)) (∑ r, ∑ s, ∑ l, ∑ d, (K.E r s) ((K.A l d) ((W p q r s * t j b l d) • D)))) i a
    have f (p q j b) := K.w1 (y:=fun r s l d => (W p q r s*t j b l d)•D) k (fun _ _ _ _ => by simp [Alg.Vac,k.1,k.2]) l d
    --> f : ∀ (p q : O ⊕ Q) (j : O) (b : Q), ∑ p_1, ∑ q_1, ∑ j_1, ∑ b_1, (B ((K.A l d) D)) ((K.E p_1 q_1) ((K.A j_1 b_1) ((W p q p_1 q_1 * t j b j_1 b_1) • D))) = LL (fun p_1 q_1 j_1 b_1 => (B D) ((W p q p_1 q_1 * t j b j_1 b_1) • D)) l d
    simp only [map_sum,f] at e
    --> e : ∑ x, ∑ x_1, ∑ x_2, ∑ x_3, ∑ x_4, ∑ x_5, ∑ x_6, ∑ x_7, (B ((G.A i a) ((K.A l d) D))) ((G.E x x_1) ((G.A x_2 x_3) ((K.E x_4 x_5) ((K.A x_6 x_7) ((W x x_1 x_4 x_5 * t x_2 x_3 x_6 x_7) • D))))) = LL (fun p q j b => LL (fun p_1 q_1 j_1 b_1 => (B D) ((W p q p_1 q_1 * t j b j_1 b_1) • D)) l d) i a
    refine Eq.trans ?_ (e.trans (by simp only [LL,map_smul,smul_eq_mul,add_mul,sub_mul,sum_mul]))
    --> ⊢ … = ∑ x, ∑ x_1, ∑ x_2, ∑ x_3, ∑ x_4, ∑ x_5, ∑ x_6, ∑ x_7, (B ((G.A i a) ((K.A l d) D))) ((G.E x x_1) ((G.A x_2 x_3) ((K.E x_4 x_5) ((K.A x_6 x_7) ((W x x_1 x_4 x_5 * t x_2 x_3 x_6 x_7) • D)))))
    rw [hM]; simp only [map_sum,map_smul,ca,smul_eq_mul,mul_sum,mul_assoc]
    --> ⊢ ∑ x, ∑ x_1, ∑ x_2, ∑ x_3, ∑ x_4, ∑ x_5, ∑ x_6, ∑ i_1, W x x_1 x_2 x_3 * (t x_4 x_5 x_6 i_1 * (B ((G.A i a) ((K.A l d) D))) ((G.E x x_1) ((G.A x_4 x_5) ((K.E x_2 x_3) ((K.A x_6 i_1) D))))) = ∑ x, ∑ x_1, ∑ x_2, ∑ x_3, ∑ x_4, ∑ x_5, ∑ x_6, ∑ x_7, W x x_1 x_4 x_5 * (t x_2 x_3 x_6 x_7 * (B ((G.A i a) ((K.A l d) D))) ((G.E x x_1) ((G.A x_2 x_3) ((K.E x_4 x_5) ((K.A x_6 x_7) D)))))
    refine scg fun p => scg fun q => ?_
    --> p q : O ⊕ Q
    --> ⊢ ∑ x, ∑ x_1, ∑ x_2, ∑ x_3, ∑ x_4, ∑ i_1, W p q x x_1 * (t x_2 x_3 x_4 i_1 * (B ((G.A i a) ((K.A l d) D))) ((G.E p q) ((G.A x_2 x_3) ((K.E x x_1) ((K.A x_4 i_1) D))))) = ∑ x, ∑ x_1, ∑ x_2, ∑ x_3, ∑ x_4, ∑ x_5, W p q x_2 x_3 * (t x x_1 x_4 x_5 * (B ((G.A i a) ((K.A l d) D))) ((G.E p q) ((G.A x x_1) ((K.E x_2 x_3) ((K.A x_4 x_5) D)))))
    simp only [sum_comm (s:=(univ : Finset (O ⊕ Q))) (t:=(univ : Finset O)),sum_comm (s:=(univ : Finset (O ⊕ Q))) (t:=(univ : Finset Q))]
  rw [← hM,← map_add,← map_add]
  --> ⊢ (B P) ((G.H h W) P + (K.H h W) P + M P) = Ecid h W t * (B D) D
  refine (X (G.H h W+K.H h W+M)).trans ?_
  --> ⊢ (B D) ((G.H h W + K.H h W + M) D) + ∑ i, ∑ a, ∑ k, ∑ c, t i a k c * ((B D) ((G.H h W + K.H h W + M) ((G.A i a) ((K.A k c) D))) + (B ((G.A i a) ((K.A k c) D))) ((G.H h W + K.H h W + M) D) + (B ((G.A i a) ((K.A k c) D))) ((G.H h W + K.H h W + M) (∑ i, ∑ a, ∑ k, ∑ c, t i a k c • (G.A i a) ((K.A k c) D)))) = Ecid h W t * (B D) D
  simp only [Ecid,add_mul _ _ (B D D)]; congr 1
  --> ⊢ (B D) ((G.H h W + K.H h W + M) D) = 2 * Evac h W * (B D) D + (∑ k, ∑ l, W (inl k) (inl k) (inl l) (inl l)) * (B D) D
  · simp only [LinearMap.add_apply,map_add,G.w3 g,K.w3 k,m0]; /-> ⊢ Evac h W * (B D) D + Evac h W * (B D) D + … = 2 * Evac h W * (B D) D + (∑ k, ∑ l, W (inl k) (inl k) (inl l) (inl l)) * (B D) D -/ ring
  --> ⊢ … = (∑ i, ∑ a, ∑ k, ∑ c, t i a k c * (W (inl i) (inr a) (inl k) (inr c) + W (inr a) (inl i) (inr c) (inl k) + ∑ j, ∑ b, Msg h W i a j b * t j b k c + ∑ j, ∑ b, Msg h W k c j b * t i a j b + LL (fun p q j b => LL (fun r s l d => W p q r s * t j b l d) k c) i a)) * (B D) D
  rw [sum_mul]; refine scg fun i => ?_; rw [sum_mul]; refine scg fun a => ?_; rw [sum_mul]; refine scg fun l => ?_; rw [sum_mul]; refine scg fun d => ?_
  --> i : O;  a : Q;  l : O;  d : Q
  --> ⊢ t i a l d * ((B D) ((G.H h W + K.H h W + M) ((G.A i a) ((K.A l d) D))) + (B ((G.A i a) ((K.A l d) D))) ((G.H h W + K.H h W + M) D) + (B ((G.A i a) ((K.A l d) D))) …) = t i a l d * (W (inl i) (inr a) (inl l) (inr d) + W (inr a) (inl i) (inr d) (inl l) + ∑ j, ∑ b, Msg h W i a j b * t j b l d + ∑ j, ∑ b, Msg h W l d j b * t i a j b + LL (fun p q j b => LL … l d) i a) * (B D) D
  have z1 : B D (G.H h W (G.A i a (K.A l d D))) = 0 := by rw [← aa,← K.r0,gh]; /-> ⊢ (B D) ((K.E (inr d) (inl l)) ((G.H h W) ((G.A i a) D))) = 0 -/ exact K.r3 k ..
  have z2 : B D (K.H h W (G.A i a (K.A l d D))) = 0 := by rw [← G.r0,kh]; /-> ⊢ (B D) ((G.E (inr a) (inl i)) ((K.H h W) ((K.A l d) D))) = 0 -/ exact G.r3 g ..
  have z3 : B (G.A i a (K.A l d D)) (G.H h W D) = 0 := by rw [← aa,K.r2,← gh,k.2]; /-> ⊢ (B ((G.A i a) D)) ((G.H h W) 0) = 0 -/ simp
  have z4 : B (G.A i a (K.A l d D)) (K.H h W D) = 0 := by rw [G.r2,← kh,g.2]; /-> ⊢ (B ((K.A l d) D)) ((K.H h W) 0) = 0 -/ simp
  have z5 (j b m e) := K.w2 (ka i a) (ka j b) h W l d m e
  --> z5 : ∀ (j : O) (b : Q) (m : O) (e : Q), (B ((K.A l d) ((G.A i a) D))) ((K.H h W) ((K.A m e) ((G.A j b) D))) = Msg h W l d m e * (B ((G.A i a) D)) ((G.A j b) D)
  simp only [aa] at z5
  --> z5 : ∀ (j : O) (b : Q) (m : O) (e : Q), (B ((G.A i a) ((K.A l d) D))) ((K.H h W) ((G.A j b) ((K.A m e) D))) = …
  simp only [LinearMap.add_apply,map_add,m1,m2,m3,z1,z2,z3,z4]
  simp only [map_sum,map_smul,z5,G.w2 (ga _ _) (ga _ _),G.w0 g,K.w0 k]
  simp [← mul_assoc,← sum_mul,mul_comm (Msg _ _ _ _ _ _) (t _ _ _ _)]; ring
end
end
section
section
open Function
variable {S ι : Type} [Fintype S] [DecidableEq S] [Fintype ι] [DecidableEq ι]
def se1 (k : S) (p q : ι) : ((S → ι) → ℝ) →ₗ[ℝ] (S → ι) → ℝ where
  toFun c u := if u k=p then c (update u k q) else 0
  map_add' c d := by ext u; /-> u : S → ι  ⊢ (if u k = p then (c + d) (update u k q) else 0) = ((fun u => if u k = p then c (update u k q) else 0) + fun u => if u k = p then d (update u k q) else 0) u -/ by_cases h : u k=p <;> simp [h]
  map_smul' c d := by ext u; /-> u : S → ι  ⊢ (if u k = p then (c • d) (update u k q) else 0) = ((RingHom.id ℝ) c • fun u => if u k = p then d (update u k q) else 0) u -/ simp
lemma se_ap (k : S) (p q : ι) (c u) : se1 k p q c u = if u k=p then c (update u k q) else 0 := rfl
def BT : ((S → ι) → ℝ) →ₗ[ℝ] ((S → ι) → ℝ) →ₗ[ℝ] ℝ := dotProductBilin ℝ ℝ
lemma BT_ap (c d : (S → ι) → ℝ) : BT c d = ∑ u, c u*d u := rfl
lemma se_adj (k : S) (p q : ι) (c d) : BT (se1 k p q c) d = BT c (se1 k q p d) := by
  simp only [BT_ap,se_ap,ite_mul,mul_ite,zero_mul,mul_zero,← sum_filter]
  --> ⊢ ∑ a with a k = p, c (update a k q) * d a = ∑ a with a k = q, c a * d (update a k p)
  apply sum_nbij' (update · k q) (update · k p) <;> intro u h <;> obtain rfl := (mem_filter.1 h).2 <;> simp
lemma se_ne {k l : S} (h : k ≠ l) (p q r s : ι) (c) : se1 k p q (se1 l r s c) = se1 l r s (se1 k p q c) := by
  ext u; simp only [se_ap,update_of_ne h,update_of_ne h.symm,update_comm h]; /-> u : S → ι  ⊢ (if u k = p then if u l = r then c (update (update u l s) k q) else 0 else 0) = if u l = r then if u k = p then c (update (update u l s) k q) else 0 else 0 -/ split_ifs <;> rfl
lemma se_eq (k : S) (p q r s : ι) (c) : se1 k p q (se1 k r s c) = if q=r then se1 k p s c else 0 := by
  ext u; /-> u : S → ι  ⊢ (se1 k p q) ((se1 k r s) c) u = (if q = r then (se1 k p s) c else 0) u -/ by_cases h : q=r <;> simp [se_ap,h]
lemma con1 (i : S) (W : ι → ι → ℝ) (c : (S → ι) → ℝ) : ∑ u, ∑ v, c u*c v*(W (u i) (v i)*∏ k ∈ univ.erase i, if u k=v k then 1 else 0) = ∑ p, ∑ q, W p q*BT c (se1 i p q c) := by
  simp only [BT_ap,mul_sum,sum_comm (s:=(univ : Finset ι)) (t:=(univ : Finset (S → ι)))]; refine scg fun u => ?_
  --> u : S → ι  ⊢ … = ∑ x, ∑ x_1, W x x_1 * (c u * (se1 i x x_1) c u)
  simp only [se_ap,mul_ite,mul_zero,sum_ite_irrel,sum_const_zero,sum_ite_eq,mem_univ,if_true]
  --> ⊢ … = ∑ x, W (u i) x * (c u * c (update u i x))
  refine (Fintype.sum_of_injective _ (update_injective u i) _ _ (fun v h => ?_) fun q => ?_).symm
  --> v : S → ι;  h : v ∉ Set.range (update u i)
  --> ⊢ c u * c v * (W (u i) (v i) * ∏ k ∈ univ.erase i, if u k = v k then 1 else 0) = 0
  · rw [prod_boole,if_neg]; simp; /-> ⊢ ¬∀ i_1 ∈ univ.erase i, u i_1 = v i_1 -/ exact fun H => h ⟨v i,update_eq_iff.2 ⟨rfl,by simpa using H⟩⟩
  --> q : ι
  --> ⊢ W (u i) q * (c u * c (update u i q)) = c u * c (update u i q) * (W (u i) (update u i q i) * ∏ k ∈ univ.erase i, if u k = update u i q k then 1 else 0)
  · rw [prod_eq_one fun k h => by simp [ne_of_mem_erase h]]; simp; /-> ⊢ W (u i) q * (c u * c (update u i q)) = c u * c (update u i q) * W (u i) q -/ ring
lemma con2 {i j : S} (ne : j ≠ i) (W : ι → ι → ι → ι → ℝ) (c : (S → ι) → ℝ) : ∑ u, ∑ v, c u*c v*(W (u i) (v i) (u j) (v j)*∏ k, if k=i ∨ k=j then 1 else if u k=v k then 1 else 0) = ∑ p, ∑ q, ∑ r, ∑ s, W p q r s*BT c (se1 i p q (se1 j r s c)) := by
  simp only [BT_ap,mul_sum,sum_comm (s:=(univ : Finset ι)) (t:=(univ : Finset (S → ι)))]; refine scg fun u => ?_
  --> u : S → ι
  --> ⊢ … = ∑ x, ∑ x_1, ∑ x_2, ∑ x_3, W x x_1 x_2 x_3 * (c u * (se1 i x x_1) ((se1 j x_2 x_3) c) u)
  simp only [se_ap,update_of_ne ne,mul_ite,mul_zero,sum_ite_irrel,sum_const_zero,sum_ite_eq,mem_univ,if_true]
  --> ⊢ … = ∑ x, ∑ x_1, W (u i) x (u j) x_1 * (c u * c (update (update u i x) j x_1))
  rw [← Fintype.sum_prod_type']
  --> ⊢ … = ∑ x, W (u i) x.1 (u j) x.2 * (c u * c (update (update u i x.1) j x.2))
  refine (Fintype.sum_of_injective (fun p : ι × ι => update (update u i p.1) j p.2) (LeftInverse.injective (g:=fun v => (v i,v j)) fun p => by simp [ne.symm]) _ _ (fun v h => ?_) fun q => ?_).symm
  --> v : S → ι;  h : v ∉ Set.range fun p => update (update u i p.1) j p.2
  --> ⊢ c u * c v * (W (u i) (v i) (u j) (v j) * ∏ k, if k = i ∨ k = j then 1 else if u k = v k then 1 else 0) = 0
  · contrapose! h
    --> h : c u * c v * (W (u i) (v i) (u j) (v j) * ∏ k, if k = i ∨ k = j then 1 else if u k = v k then 1 else 0) ≠ 0
    --> ⊢ v ∈ Set.range fun p => update (update u i p.1) j p.2
    refine ⟨(v i,v j),funext fun k => ?_⟩
    --> k : S  ⊢ (fun p => update (update u i p.1) j p.2) (v i, v j) k = v k
    have := prod_ne_zero_iff.1 (right_ne_zero_of_mul (right_ne_zero_of_mul h)) k (by simp)
    --> this : (if k = i ∨ k = j then 1 else if u k = v k then 1 else 0) ≠ 0
    clear h; simp only [update_apply]; /-> ⊢ (if k = j then v j else if k = i then v i else u k) = v k -/ grind
  --> q : ι × ι
  --> ⊢ W (u i) q.1 (u j) q.2 * (c u * c (update (update u i q.1) j q.2)) = c u * c (update (update u i q.1) j q.2) * (W (u i) (update (update u i q.1) j q.2 i) (u j) (update (update u i q.1) j q.2 j) * ∏ k, if k = i ∨ k = j then 1 else if u k = update (update u i q.1) j q.2 k then 1 else 0)
  · rw [prod_eq_one fun k h => by simp only [update_apply]; grind]; simp [ne.symm]; /-> ⊢ … = … * W (u i) q.1 (u j) q.2 -/ ring
def Eo (z : Fin 9 → S) (p q : ι) := ∑ k, se1 (z k) p q
lemma Eo_ap (z : Fin 9 → S) (p q : ι) (c u) : Eo z p q c u = ∑ k, if u (z k)=p then c (update u (z k) q) else 0 := by simp [Eo,se_ap]
def mkAlg {Q} [Fintype Q] [DecidableEq Q] (z : Fin 9 → S) (h : Injective z) : Alg (Fin 9) Q (BT (S:=S) (ι:=Fin 9 ⊕ Q)) where
  E := Eo z
  adj p q x y := by simp [Eo,se_adj]
  com p q r s x := by
    --> ⊢ (Eo z p q) ((Eo z r s) x) = ((Eo z r s) ((Eo z p q) x) + if q = r then (Eo z p s) x else 0) - if s = p then (Eo z r q) x else 0
    have e (k l) : se1 (z k) p q (se1 (z l) r s x) = se1 (z l) r s (se1 (z k) p q x)+if k=l then ((if q=r then se1 (z k) p s x else 0)-if s=p then se1 (z k) r q x else 0) else 0 := by
      by_cases e : k=l
      --> e : k = l
      · simp [e,se_eq]
      --> e : ¬k = l
      · simp [e,se_ne (h.ne e)]
    simp only [Eo,LinearMap.sum_apply,map_sum,e,sum_add_distrib]; rw [sum_comm]; /-> ⊢ (∑ y, ∑ x_1, (se1 (z x_1) r s) ((se1 (z y) p q) x) + ∑ x_1, ∑ x_2, if x_2 = x_1 then (if q = r then (se1 (z x_2) p s) x else 0) - if s = p then (se1 (z x_2) r q) x else 0 else 0) = (∑ x_1, ∑ d, (se1 (z d) r s) ((se1 (z x_1) p q) x) + if q = r then ∑ d, (se1 (z d) p s) x else 0) - if s = p then ∑ d, (se1 (z d) r q) x else 0 -/ simp [add_sub_assoc]
def Asy (z : Fin 9 → S) : Submodule ℝ ((S → ι) → ℝ) where
  carrier := {c | ∀ i j, i ≠ j → ∀ u, c (u ∘ Equiv.swap (z i) (z j)) = -c u}
  zero_mem' := by simp
  add_mem' a b i j h u := by simp [a i j h,b i j h,add_comm]
  smul_mem' t c a i j h u := by simp [a i j h]
lemma asy_E {z w : Fin 9 → S} (H : ∀ i j, ∃ σ : Equiv.Perm (Fin 9), ∀ k, Equiv.swap (z i) (z j) (w k) = w (σ k)) {c} (a : c ∈ Asy z) (p q : ι) : Eo w p q c ∈ Asy z := fun i j h u => by
  --> ⊢ (Eo w p q) c (u ∘ ⇑(Equiv.swap (z i) (z j))) = -(Eo w p q) c u
  obtain ⟨σ,e⟩ := H i j
  --> σ : Equiv.Perm (Fin 9);  e : ∀ (k : Fin 9), (Equiv.swap (z i) (z j)) (w k) = w (σ k)
  rw [Eo_ap,Eo_ap,← sum_neg_distrib]; refine Fintype.sum_equiv σ _ _ fun k => ?_
  --> k : Fin 9
  --> ⊢ (if (u ∘ ⇑(Equiv.swap (z i) (z j))) (w k) = p then c (update (u ∘ ⇑(Equiv.swap (z i) (z j))) (w k) q) else 0) = -if u (w (σ k)) = p then c (update u (w (σ k)) q) else 0
  rw [← update_comp_eq_of_injective _ (Equiv.injective _),a i j h]; simp only [comp,e]; /-> ⊢ (if u (w (σ k)) = p then -c (update u (w (σ k)) q) else 0) = … -/ split_ifs <;> simp
section
variable {Q : Type} [Fintype Q] [DecidableEq Q]
def Mt (u : Fin 9 → Fin 9 ⊕ Q) : Matrix (Fin 9) (Fin 9) ℝ := .of fun k j => if u k=.inl j then 1 else 0
def Dt (z w : Fin 9 → S) (u : S → Fin 9 ⊕ Q) := (Mt (u ∘ z)).det*(Mt (u ∘ w)).det
lemma Dt_ok {z w : Fin 9 → S} (h : Injective z) (d : ∀ i j, w i ≠ z j) : (mkAlg (Q:=Q) z h).Vac (Dt z w) ∧ Dt (Q:=Q) z w ∈ Asy z := by
  have U (u k) (q : Fin 9 ⊕ Q) : Dt z w (update u (z k) q) = (Mt (update (u ∘ z) k q)).det*(Mt (u ∘ w)).det := by rw [Dt,update_comp_eq_of_injective _ h,update_comp_eq_of_forall_ne _ _ (d · k)]
  refine ⟨⟨fun p q => funext fun u => ?_,fun p q => funext fun u => ?_⟩,fun i j ne u => ?_⟩
  --> p q : Fin 9;  u : S → Fin 9 ⊕ Q
  --> ⊢ ((mkAlg z h).E (Sum.inl p) (Sum.inl q)) (Dt z w) u = (if p = q then Dt z w else 0) u
  · have e (v : Fin 9 → Fin 9 ⊕ Q) (k) : (Mt (update v k (.inl q))).det = (Mt v).adjugate q k := by
      rw [Matrix.adjugate_apply]; refine congrArg _ (Matrix.ext fun a b => ?_); /-> a b : Fin 9  ⊢ Mt (update v k (Sum.inl q)) a b = (Mt v).updateRow k (Pi.single q 1) a b -/ by_cases e : a=k <;> simp [Mt,Matrix.updateRow_apply,e,Pi.single_apply,eq_comm]
    trans ((Mt (u ∘ z)).adjugate*Mt (u ∘ z)) q p*(Mt (u ∘ w)).det
    --> ⊢ … = ((Mt (u ∘ z)).adjugate * Mt (u ∘ z)) q p * (Mt (u ∘ w)).det
    · simp only [mkAlg,Eo_ap,U,e,Matrix.mul_apply,sum_mul]; refine scg fun k => ?_; /-> k : Fin 9  ⊢ (if u (z k) = Sum.inl p then (Mt (u ∘ z)).adjugate q k * (Mt (u ∘ w)).det else 0) = (Mt (u ∘ z)).adjugate q k * Mt (u ∘ z) k p * (Mt (u ∘ w)).det -/ simp [Mt]
    --> ⊢ ((Mt (u ∘ z)).adjugate * Mt (u ∘ z)) q p * (Mt (u ∘ w)).det = (if p = q then Dt z w else 0) u
    · rw [Matrix.adjugate_mul]; /-> ⊢ ((Mt (u ∘ z)).det • 1) q p * (Mt (u ∘ w)).det = (if p = q then Dt z w else 0) u -/ by_cases e : p=q <;> simp [e,Dt,Matrix.one_apply,@eq_comm _ q p]
  --> p : Fin 9 ⊕ Q;  q : Q;  u : S → Fin 9 ⊕ Q  ⊢ ((mkAlg z h).E p (Sum.inr q)) (Dt z w) u = 0 u
  · simp only [mkAlg,Eo_ap,U]; /-> ⊢ (∑ x, if u (z x) = p then (Mt (update (u ∘ z) x (Sum.inr q))).det * (Mt (u ∘ w)).det else 0) = 0 u -/ exact sum_eq_zero fun k _ => by rw [Matrix.det_eq_zero_of_row_eq_zero k (by simp [Mt])]; /-> k : Fin 9;  x✝ : k ∈ univ  ⊢ (if u (z k) = p then 0 * (Mt (u ∘ w)).det else 0) = 0 -/ simp
  --> i j : Fin 9;  ne : i ≠ j;  u : S → Fin 9 ⊕ Q  ⊢ Dt z w (u ∘ ⇑(Equiv.swap (z i) (z j))) = -Dt z w u
  have a : (u ∘ Equiv.swap (z i) (z j)) ∘ w = u ∘ w := by funext k; /-> k : Fin 9  ⊢ ((u ∘ ⇑(Equiv.swap (z i) (z j))) ∘ w) k = (u ∘ w) k -/ simp [Equiv.swap_apply_of_ne_of_ne (d k i) (d k j)]
  have b : Mt ((u ∘ Equiv.swap (z i) (z j)) ∘ z) = (Mt (u ∘ z)).submatrix (Equiv.swap i j) id := by ext k l; /-> k l : Fin 9  ⊢ Mt ((u ∘ ⇑(Equiv.swap (z i) (z j))) ∘ z) k l = (Mt (u ∘ z)).submatrix (⇑(Equiv.swap i j)) id k l -/ simp [Mt,h.swap_apply]
  rw [Dt,a,b,Matrix.det_permute]; /-> ⊢ ↑↑(Equiv.Perm.sign (Equiv.swap i j)) * (Mt (u ∘ z)).det * (Mt (u ∘ w)).det = -Dt z w u -/ simp [ne,Dt]
end
section
variable {n : ℕ} (o : ι → SS) (c : (Fin n → ι) → ℝ)
def Ps (x : XN n) := ∑ u, c u*∏ k, o (u k) (x k)
lemma ps_smooth : ContDiff ℝ (⊤:ℕ∞) (Ps o c) := .sum fun σ _ => contDiff_const.mul (contDiff_prod fun k _ => ((o _).smooth ⊤).comp (by fun_prop))
lemma ps_anti {i j} (h : ∀ u, c (u ∘ Equiv.swap i j) = -c u) (x : XN n) : Ps o c (x ∘ Equiv.swap i j) = -Ps o c x := by
  simp only [Ps,← sum_neg_distrib]
  --> ⊢ ∑ u, c u * ∏ k, (o (u k)) ((x ∘ ⇑(Equiv.swap i j)) k) = ∑ x_1, -(c x_1 * ∏ k, (o (x_1 k)) (x k))
  refine Fintype.sum_bijective (· ∘ Equiv.swap i j) (Equiv.bijective _).comp_right _ _ fun u => ?_
  --> u : Fin n → ι  ⊢ … = -(c (u ∘ ⇑(Equiv.swap i j)) * ∏ k, (o ((u ∘ ⇑(Equiv.swap i j)) k)) (x k))
  rw [← Equiv.prod_comp (Equiv.swap i j)]; /-> ⊢ c u * ∏ i_1, (o (u ((Equiv.swap i j) i_1))) ((x ∘ ⇑(Equiv.swap i j)) ((Equiv.swap i j) i_1)) = … -/ simp [h]
lemma ps_dn (i k x) : dn i k (Ps o c) x = ∑ σ, c σ*(dd k (o (σ i)) (x i)*∏ l ∈ univ.erase i, o (σ l) (x l)) := by
  refine (dn_ld (ps_smooth o c) ..).unique (.fun_sum fun σ _ => .const_mul _ ?_)
  --> σ : Fin n → ι;  x✝ : σ ∈ univ
  --> ⊢ HasDerivAt (fun t => ∏ k_1, (o (σ k_1)) (update x i (x i + t • ee k) k_1)) … 0
  have e (z) : ∏ l, o (σ l) (update x i z l) = o (σ i) z*∏ l ∈ univ.erase i, o (σ l) (x l) := by
    rw [← mul_prod_erase univ _ (mem_univ i),update_self]; congr 1; /-> ⊢ ∏ x_1 ∈ univ.erase i, (o (σ x_1)) (update x i z x_1) = ∏ l ∈ univ.erase i, (o (σ l)) (x l) -/ exact prod_congr rfl fun k hk => by simp [ne_of_mem_erase hk]
  simp only [e]; /-> ⊢ HasDerivAt (fun t => (o (σ i)) (x i + t • ee k) * ∏ l ∈ univ.erase i, (o (σ l)) (x l)) … 0 -/ exact (dd_ld ..).mul_const _
variable (orth : ∀ p q, BS (o p) (o q) = if p=q then 1 else 0)
include orth
lemma ps_one (i) (u : ι → SS) (w : Space → ℝ) (W : ι → ι → ℝ) (h : ∀ a b, HI (fun x => w x*(u a x*u b x)) (W a b)) :
    HI (fun x : XN n => w (x i)*(∑ σ, c σ*(u (σ i) (x i)*∏ l ∈ univ.erase i, o (σ l) (x l)))^2) (∑ p, ∑ q, W p q*BT c (se1 i p q c)) := by
  refine (HI.us fun σ : Fin n → ι => HI.us fun τ : Fin n → ι => (prod1 (fun k => hS (o (σ k)) (o (τ k))) i (h (σ i) (τ i))).mul (c σ*c τ)).c (fun x => ?_) (by simp only [orth,con1])
  --> x : XN n
  --> ⊢ … = ∑ i_1, ∑ i_2, c i_1 * c i_2 * (w (x i) * ((u (i_1 i)) (x i) * (u (i_2 i)) (x i)) * ∏ k ∈ univ.erase i, (o (i_1 k)) (x k) * (o (i_2 k)) (x k))
  rw [sq,sum_mul_sum]; simp only [mul_sum,prod_mul_distrib]; /-> ⊢ ∑ x_1, ∑ i_1, w (x i) * (c x_1 * ((u (x_1 i)) (x i) * ∏ l ∈ univ.erase i, (o (x_1 l)) (x l)) * (c i_1 * ((u (i_1 i)) (x i) * ∏ l ∈ univ.erase i, (o (i_1 l)) (x l)))) = ∑ x_1, ∑ x_2, c x_1 * c x_2 * (w (x i) * ((u (x_1 i)) (x i) * (u (x_2 i)) (x i)) * ((∏ x_3 ∈ univ.erase i, (o (x_1 x_3)) (x x_3)) * ∏ x_3 ∈ univ.erase i, (o (x_2 x_3)) (x x_3))) -/ sring
lemma ps_pot (i) (w : Space → ℝ) (W : ι → ι → ℝ) (h : ∀ a b, HI (fun x => w x*(o a x*o b x)) (W a b)) : HI (fun x : XN n => w (x i)*Ps o c x^2) (∑ p, ∑ q, W p q*BT c (se1 i p q c)) :=
  (ps_one o c orth i o w W h).c (fun x => by simp only [Ps,← mul_prod_erase univ _ (mem_univ i)]) rfl
lemma ps_norm : HI (fun x => Ps o c x^2) (BT c c) := by
  refine (HI.us fun σ : Fin n → ι => HI.us fun τ : Fin n → ι => (prod0 (fun k => hS (o (σ k)) (o (τ k)))).mul (c σ*c τ)).c (fun x => ?_) (by simp [orth,Fintype.prod_boole,← funext_iff,BT_ap])
  --> x : XN n  ⊢ Ps o c x ^ 2 = ∑ i, ∑ i_1, c i * c i_1 * ∏ k, (o (i k)) (x k) * (o (i_1 k)) (x k)
  rw [Ps,sq,sum_mul_sum]; simp only [prod_mul_distrib]; /-> ⊢ ∑ i, ∑ j, (c i * ∏ k, (o (i k)) (x k)) * (c j * ∏ k, (o (j k)) (x k)) = ∑ x_1, ∑ x_2, c x_1 * c x_2 * ((∏ x_3, (o (x_1 x_3)) (x x_3)) * ∏ x_3, (o (x_2 x_3)) (x x_3)) -/ sring
lemma ps_two (c : (Fin (n+2) → ι) → ℝ) {W : ι → ι → ι → ι → ℝ} (hW : ∀ p q r s, EE (mu (o p) (o q)) (mu (o r) (o s)) = W p q r s) (i j) :
    HI (fun x => 1/‖x i-x j‖*Ps o c x^2) (∑ p, ∑ q, ∑ r, ∑ s, W p q r s*BT c (se1 i p q (se1 j r s c))-if j=i then ∑ p, ∑ s, (∑ q, W p q q s)*BT c (se1 i p s c) else 0) := by
  split_ifs with ne
  --> ne : j = i
  --> ⊢ HI (fun x => 1 / ‖x i - x j‖ * Ps o c x ^ 2) (∑ p, ∑ q, ∑ r, ∑ s, W p q r s * (BT c) ((se1 i p q) ((se1 j r s) c)) - ∑ p, ∑ s, (∑ q, W p q q s) * (BT c) ((se1 i p s) c))
  · refine ((HI.of (integrable_zero _ _ _)).c (by simp [ne]) ?_)
    --> ⊢ … - … = ∫ (x : XN (n + 2)), 0 x
    simp [ne,se_eq,lin_ite,sum_mul,sub_eq_zero]; /-> ⊢ ∑ x, ∑ x_1, ∑ x_2, W x x_1 x_1 x_2 * (BT c) ((se1 i x x_2) c) = ∑ x, ∑ x_1, ∑ i_1, W x i_1 i_1 x_1 * (BT c) ((se1 i x x_1) c) -/ exact scg fun _ => sum_comm
  --> ne : ¬j = i
  --> ⊢ HI (fun x => 1 / ‖x i - x j‖ * Ps o c x ^ 2) (∑ p, ∑ q, ∑ r, ∑ s, W p q r s * (BT c) ((se1 i p q) ((se1 j r s) c)) - 0)
  refine (HI.us fun σ : Fin (n+2) → ι => HI.us fun τ : Fin (n+2) → ι => (prod2 (fun k => hS (o (σ k)) (o (τ k))) ne (hE (mu (o (σ i)) (o (τ i))) (mu (o (σ j)) (o (τ j))))).mul (c σ*c τ)).c (fun x => ?_) (by simp only [orth,hW,con2 ne,sub_zero])
  --> x : XN (n + 2)
  --> ⊢ 1 / ‖x i - x j‖ * Ps o c x ^ 2 = ∑ i_1, ∑ i_2, c i_1 * c i_2 * (1 / ‖x i - x j‖ * ∏ k, (o (i_1 k)) (x k) * (o (i_2 k)) (x k))
  rw [Ps,sq,sum_mul_sum]; simp only [mul_sum,prod_mul_distrib]; /-> ⊢ ∑ x_1, ∑ i_1, 1 / ‖x i - x j‖ * ((c x_1 * ∏ k, (o (x_1 k)) (x k)) * (c i_1 * ∏ k, (o (i_1 k)) (x k))) = ∑ x_1, ∑ x_2, c x_1 * c x_2 * (1 / ‖x i - x j‖ * ((∏ x_3, (o (x_1 x_3)) (x x_3)) * ∏ x_3, (o (x_2 x_3)) (x x_3))) -/ sring
end
lemma EE_comm (f g) : EE f g = EE g f := (((hE g f).mp (Measure.measurePreserving_swap (μ:=volume) (ν:=volume))).c (fun x => by simp only [Prod.fst_swap,Prod.snd_swap,norm_sub_rev x.1]; ring) rfl).e
lemma cid_state {Q : Type} [Fintype Q] [DecidableEq Q] (h W) (sy : ∀ p q r s, W p q r s = W r s p q) (t : Fin 9 → Q → Fin 9 → Q → ℝ) {z w : Fin 9 → S} (iz : Injective z) (iw : Injective w) (d : ∀ i j, w i ≠ z j)
    (sp : ∀ f : S → ℝ, ∑ i, f i = ∑ i, f (z i)+∑ i, f (w i)) (u : S → Fin 9) (uz : ∀ i, u (z i) = i) (uw : ∀ i, u (w i) = i) :
    ∃ P : (S → Fin 9 ⊕ Q) → ℝ, P ∈ Asy z ∧ P ∈ Asy w ∧ ∃ N > 0, BT P P = (1+∑ i, ∑ a, ∑ k, ∑ c, t i a k c*t i a k c)*N ∧
    ∑ i, ∑ p, ∑ q, h p q*BT P (se1 i p q P)+1/2*∑ i, ∑ j, ∑ p, ∑ q, ∑ r, ∑ s, W p q r s*BT P (se1 i p q (se1 j r s P)) = Ecid h W t*N := by
  have d' (i j) := (d j i).symm
  --> d' : ∀ (i j : Fin 9), z i ≠ w j
  obtain ⟨a1,a2⟩ := Dt_ok (Q:=Q) iz d
  --> a1 : (mkAlg z iz).Vac (Dt z w);  a2 : Dt z w ∈ Asy z
  obtain ⟨b1,b2⟩ := Dt_ok (Q:=Q) iw d'
  --> b1 : (mkAlg w iw).Vac (Dt w z);  b2 : Dt w z ∈ Asy w
  rw [show Dt (Q:=Q) w z = Dt z w from funext fun _ => mul_comm _ _] at b1 b2
  --> b1 : (mkAlg w iw).Vac (Dt z w);  b2 : Dt z w ∈ Asy w
  have c (p q r s : Fin 9 ⊕ Q) (x) : Eo w p q (Eo z r s x) = Eo z r s (Eo w p q x) := by simp only [Eo,LinearMap.sum_apply,map_sum,se_ne (d _ _)]; /-> ⊢ ∑ x_1, ∑ x_2, (se1 (z x_1) r s) ((se1 (w x_2) p q) x) = ∑ x_1, ∑ d, (se1 (z d) r s) ((se1 (w x_1) p q) x) -/ exact sum_comm
  obtain ⟨P,hP⟩ : ∃ P, P = Dt z w+∑ i, ∑ a, ∑ k, ∑ c, t i a k c•(mkAlg z iz).A i a ((mkAlg w iw).A k c (Dt z w)) := ⟨_,rfl⟩
  obtain ⟨e1,e2⟩ := cid (mkAlg z iz) (mkAlg w iw) c a1 b1 h W t hP
  --> e1 : (BT P) P = (1 + ∑ i, ∑ a, ∑ k, ∑ c, t i a k c * t i a k c) * (BT (Dt z w)) (Dt z w)
  --> e2 : (BT P) (((mkAlg z iz).H h W) P) + (BT P) (((mkAlg w iw).H h W) P) + ∑ p, ∑ q, ∑ r, ∑ s, W p q r s * (BT P) (((mkAlg z iz).E p q) (((mkAlg w iw).E r s) P)) = Ecid h W t * (BT (Dt z w)) (Dt z w)
  have s1 {z : Fin 9 → S} (h : Injective z) := @asy_E S (Fin 9 ⊕ Q) _ _ _ _ z z fun i j => ⟨_,h.swap_apply i j⟩
  --> s1 : ∀ {z : Fin 9 → S}, Injective z → ∀ {c : (S → Fin 9 ⊕ Q) → ℝ}, c ∈ Asy z → ∀ (p q : Fin 9 ⊕ Q), (Eo z p q) c ∈ Asy z
  have s2 {z w : Fin 9 → S} (h : ∀ i j, w i ≠ z j) := @asy_E S (Fin 9 ⊕ Q) _ _ _ _ z w fun i j => ⟨1,fun k => Equiv.swap_apply_of_ne_of_ne (h k i) (h k j)⟩
  --> s2 : ∀ {z w : Fin 9 → S}, (∀ (i j : Fin 9), w i ≠ z j) → ∀ {c : (S → Fin 9 ⊕ Q) → ℝ}, c ∈ Asy z → ∀ (p q : Fin 9 ⊕ Q), (Eo w p q) c ∈ Asy z
  refine ⟨P,?_,?_,_,?_,e1,Eq.trans ?_ e2⟩
  --> ⊢ P ∈ Asy z
  · rw [hP]; /-> ⊢ Dt z w + ∑ i, ∑ a, ∑ k, ∑ c, t i a k c • ((mkAlg z iz).A i a) (((mkAlg w iw).A k c) (Dt z w)) ∈ Asy z -/ exact add_mem a2 (sum_mem fun _ _ => sum_mem fun _ _ => sum_mem fun _ _ => sum_mem fun _ _ => Submodule.smul_mem _ _ (s1 iz (s2 d a2 _ _) _ _))
  --> ⊢ P ∈ Asy w
  · rw [hP]; /-> ⊢ Dt z w + ∑ i, ∑ a, ∑ k, ∑ c, t i a k c • ((mkAlg z iz).A i a) (((mkAlg w iw).A k c) (Dt z w)) ∈ Asy w -/ exact add_mem b2 (sum_mem fun _ _ => sum_mem fun _ _ => sum_mem fun _ _ => sum_mem fun _ _ => Submodule.smul_mem _ _ (s2 d' (s1 iw b2 _ _) _ _))
  --> ⊢ (BT (Dt z w)) (Dt z w) > 0
  · rw [BT_ap]; refine sum_pos' (fun _ _ => mul_self_nonneg _) ⟨fun i => .inl (u i),mem_univ _,?_⟩
    --> ⊢ 0 < (Dt z w fun i => Sum.inl (u i)) * Dt z w fun i => Sum.inl (u i)
    have : Mt (Q:=Q) (fun i => .inl i) = 1 := by ext; /-> i✝ j✝ : Fin 9  ⊢ Mt (fun i => Sum.inl i) i✝ j✝ = 1 i✝ j✝ -/ simp [Mt,Matrix.one_apply]
    simp [Dt,comp_def,uz,uw,this]
  --> ⊢ … = (BT P) (((mkAlg z iz).H h W) P) + (BT P) (((mkAlg w iw).H h W) P) + ∑ p, ∑ q, ∑ r, ∑ s, W p q r s * (BT P) (((mkAlg z iz).E p q) (((mkAlg w iw).E r s) P))
  have x : ∑ p, ∑ q, ∑ r, ∑ s, W p q r s*BT P (Eo w p q (Eo z r s P)) = ∑ p, ∑ q, ∑ r, ∑ s, W p q r s*BT P (Eo z p q (Eo w r s P)) := by
    rw [← Fintype.sum_prod_type',sum_comm]; refine scg fun p => ?_; rw [sum_comm]; refine scg fun q => ?_; /-> p q : Fin 9 ⊕ Q  ⊢ ∑ x, W x.1 x.2 p q * (BT P) ((Eo w x.1 x.2) ((Eo z p q) P)) = … -/ simp only [Fintype.sum_prod_type,c,sy p]
  have y (p q : Fin 9 ⊕ Q) (x) : ∑ i, BT P (se1 i p q x) = BT P (Eo z p q x)+BT P (Eo w p q x) := by simp [sp,Eo]
  have y2 (p q r s : Fin 9 ⊕ Q) (i) : ∑ j, BT P (se1 i p q (se1 j r s P)) = BT P (se1 i p q (Eo z r s P+Eo w r s P)) := by simp [sp,Eo]
  simp only [sum_comm (s:=(univ : Finset S)) (t:=(univ : Finset (Fin 9 ⊕ Q))),← mul_sum,y2]
  --> ⊢ ∑ x, ∑ x_1, h x x_1 * ∑ i, (BT P) ((se1 i x x_1) P) + 1 / 2 * ∑ x, ∑ x_1, ∑ x_2, ∑ x_3, W x x_1 x_2 x_3 * ∑ i, (BT P) ((se1 i x x_1) ((Eo z x_2 x_3) P + (Eo w x_2 x_3) P)) = …
  simp only [y]; simp only [Alg.Hap,mkAlg,map_add,mul_add,sum_add_distrib,x]; ring
lemma upper {Q : Type} [Fintype Q] [DecidableEq Q] (o : Fin 9 ⊕ Q → SS) (orth : ∀ p q, BS (o p) (o q) = if p=q then 1 else 0) (V : Space → ℝ) (iv : ∀ f : SS, Integrable fun x => V x*f x) (R E : ℝ) (h W t)
    (hW : ∀ p q r s, EE (mu (o p) (o q)) (mu (o r) (o s)) = W p q r s) (hh : ∀ p s, h p s = 1/2*BK (o p) (o s)+(∫ x, V x*mu (o p) (o s) x)-(∑ q, W p q q s)/2)
    (lt : Ecid h W t/(1+∑ i, ∑ a, ∑ k, ∑ c, t i a k c*t i a k c)+R<E) :
    ∃ g, TF g ∧ Pauli 9 g ∧ ∫ x, g x^2 = 1 ∧ ∫ x, ∑ i, kin i g x+Pot V R x*g x^2 < E := by
  obtain ⟨P,a,b,N,n0,e1,e2⟩ := cid_state (S:=Fin 18) h W (fun p q r s => by rw [← hW,← hW,EE_comm]) t (z:=Fin.castAdd 9) (w:=Fin.natAdd 9) (Fin.castAdd_injective 9 9) (Fin.natAdd_injective 9 9) (by decide) (Fin.sum_univ_add (a:=9) (b:=9)) (fun i => Fin.ofNat 9 i) (by decide) (by decide)
  --> P : (Fin 18 → Fin 9 ⊕ Q) → ℝ;  a : P ∈ Asy (Fin.castAdd 9);  b : P ∈ Asy (Fin.natAdd 9);  N : ℝ
  --> n0 : N > 0;  e1 : (BT P) P = (1 + ∑ i, ∑ a, ∑ k, ∑ c, t i a k c * t i a k c) * N
  --> e2 : ∑ i, ∑ p, ∑ q, h p q * (BT P) ((se1 i p q) P) + 1 / 2 * ∑ i, ∑ j, ∑ p, ∑ q, ∑ r, ∑ s, W p q r s * (BT P) ((se1 i p q) ((se1 j r s) P)) = Ecid h W t * N
  have p0 : 0<1+∑ i, ∑ a, ∑ k, ∑ c, t i a k c*t i a k c := by simp only [← sq]; /-> ⊢ 0 < 1 + ∑ x, ∑ x_1, ∑ x_2, ∑ x_3, t x x_1 x_2 x_3 ^ 2 -/ positivity
  have hN := ps_norm o P orth
  --> hN : HI (fun x => Ps o P x ^ 2) ((BT P) P)
  rw [e1] at hN
  --> hN : HI (fun x => Ps o P x ^ 2) ((1 + ∑ i, ∑ a, ∑ k, ∑ c, t i a k c * t i a k c) * N)
  have K (i k) := ps_one o P orth i (fun a => dd k (o a)) (fun _ => 1) _ fun a b => (hS _ _).mul 1
  --> K : ∀ (i : Fin 18) (k : Fin 3), HI (fun x => 1 * (∑ σ, P σ * (((dd k) (o (σ i))) (x i) * ∏ l ∈ univ.erase i, (o (σ l)) (x l))) ^ 2) (∑ p, ∑ q, 1 * (BS ((dd k) (o p))) ((dd k) (o q)) * (BT P) ((se1 i p q) P))
  simp only [one_mul,← ps_dn] at K
  --> K : ∀ (i : Fin 18) (k : Fin 3), HI (fun x => dn i k (Ps o P) x ^ 2) (∑ x, ∑ x_1, (BS ((dd k) (o x))) ((dd k) (o x_1)) * (BT P) ((se1 i x x_1) P))
  have U := (((HI.us fun i => HI.us (ps_two (n:=16) o orth P hW i)).mul (1/2)).add (HI.us fun i => ps_pot o P orth i V (fun a b => ∫ x, V x*mu (o a) (o b) x) fun a b => .of (iv (mu _ _)))).add (hN.mul R)
  refine cutoff (ps_smooth o P) (fun i j ne s => ps_anti o P ?_) hN (mul_pos p0 n0) (fun i k => (K i k).i) (HI.us fun i => (HI.us (K i)).mul (1/2)) (U.c (fun x => by simp only [Pot,← sum_mul]; ring) rfl) ?_
  --> i j : Fin 18;  ne : i ≠ j;  s : ↑i < 9 ↔ ↑j < 9
  --> ⊢ ∀ (u : Fin 18 → Fin 9 ⊕ Q), P (u ∘ ⇑(Equiv.swap i j)) = -P u
  · obtain ⟨i|i,rfl⟩ := (finSumFinEquiv (m:=9) (n:=9)).surjective i <;> obtain ⟨j|j,rfl⟩ := (finSumFinEquiv (m:=9) (n:=9)).surjective j
    --> i j : Fin 9;  ne : finSumFinEquiv (Sum.inl i) ≠ finSumFinEquiv (Sum.inl j)
    --> s : ↑(finSumFinEquiv (Sum.inl i)) < 9 ↔ ↑(finSumFinEquiv (Sum.inl j)) < 9
    --> ⊢ ∀ (u : Fin 18 → Fin 9 ⊕ Q), P (u ∘ ⇑(Equiv.swap (finSumFinEquiv (Sum.inl i)) (finSumFinEquiv (Sum.inl j)))) = -P u
    · exact a i j (by rintro rfl; /-> ne : finSumFinEquiv (Sum.inl i) ≠ finSumFinEquiv (Sum.inl i);  s : ↑(finSumFinEquiv (Sum.inl i)) < 9 ↔ ↑(finSumFinEquiv (Sum.inl i)) < 9  ⊢ False -/ exact ne rfl)
    --> i j : Fin 9;  ne : finSumFinEquiv (Sum.inl i) ≠ finSumFinEquiv (Sum.inr j)
    --> s : ↑(finSumFinEquiv (Sum.inl i)) < 9 ↔ ↑(finSumFinEquiv (Sum.inr j)) < 9
    --> ⊢ ∀ (u : Fin 18 → Fin 9 ⊕ Q), P (u ∘ ⇑(Equiv.swap (finSumFinEquiv (Sum.inl i)) (finSumFinEquiv (Sum.inr j)))) = -P u
    · exact absurd (s.1 i.2) (Nat.not_lt.2 (Nat.le_add_right 9 j))
    --> i j : Fin 9;  ne : finSumFinEquiv (Sum.inr i) ≠ finSumFinEquiv (Sum.inl j)
    --> s : ↑(finSumFinEquiv (Sum.inr i)) < 9 ↔ ↑(finSumFinEquiv (Sum.inl j)) < 9
    --> ⊢ ∀ (u : Fin 18 → Fin 9 ⊕ Q), P (u ∘ ⇑(Equiv.swap (finSumFinEquiv (Sum.inr i)) (finSumFinEquiv (Sum.inl j)))) = -P u
    · exact absurd (s.2 j.2) (Nat.not_lt.2 (Nat.le_add_right 9 i))
    --> i j : Fin 9;  ne : finSumFinEquiv (Sum.inr i) ≠ finSumFinEquiv (Sum.inr j)
    --> s : ↑(finSumFinEquiv (Sum.inr i)) < 9 ↔ ↑(finSumFinEquiv (Sum.inr j)) < 9
    --> ⊢ ∀ (u : Fin 18 → Fin 9 ⊕ Q), P (u ∘ ⇑(Equiv.swap (finSumFinEquiv (Sum.inr i)) (finSumFinEquiv (Sum.inr j)))) = -P u
    · exact b i j (by rintro rfl; /-> ne : finSumFinEquiv (Sum.inr i) ≠ finSumFinEquiv (Sum.inr i);  s : ↑(finSumFinEquiv (Sum.inr i)) < 9 ↔ ↑(finSumFinEquiv (Sum.inr i)) < 9  ⊢ False -/ exact ne rfl)
  rw [← lt_sub_iff_add_lt,div_lt_iff₀ p0] at lt
  --> lt : Ecid h W t < (E - R) * (1 + ∑ i, ∑ a, ∑ k, ∑ c, t i a k c * t i a k c)  ⊢ (long)
  simp only [hh,sub_mul,add_mul,sum_add_distrib,sum_sub_distrib,mul_assoc,div_mul_eq_mul_div (∑ q, W _ q q _),← sum_div,← mul_sum] at e2
  --> e2 : 1 / 2 * ∑ i, ∑ i_1, ∑ i_2, (BK (o i_1)) (o i_2) * (BT P) ((se1 i i_1 i_2) P) + ∑ x, ∑ x_1, ∑ x_2, (∫ (x : Space), V x * ((mu (o x_1)) (o x_2)) x) * (BT P) ((se1 x x_1 x_2) P) - (∑ i, ∑ i_1, ∑ i_2, (∑ q, W i_1 q q i_2) * (BT P) ((se1 i i_1 i_2) P)) / 2 + … = Ecid h W t * N
  --> ⊢ (long)
  simp only [sum_sub_distrib,sum_ite_eq',mem_univ,if_true,sum_comm (s:=(univ : Finset (Fin 3))),← sum_mul _ (fun k => BS (dd k _) (dd k _)),← BK_ap,← mul_sum]
  linear_combination e2+N*lt
end
end
section
open Numerics hiding vol hm mid cou ov kn
def ao (a : ℕ) := gs (ha a) (pt (hp a 0) (hp a 1) (hp a 2))
def m0 (i : ℕ) := lcm' nh (hc i) ao
def m1 (i : ℕ) := lcm' nM (OO i) m0
def mo (i : ℕ) := lcm' nh (MO i) ao
def qg (P : ℕ) := gs (qa P) (pt (qx P) (qy P) (qz P))
lemma mu_comm (f g) : mu f g = mu g f := by ext; simp [mul_comm]
lemma sandw (B : BF) {n} {M : ℕ → ℕ → ℝ} {f} (h : ∀ i<n, ∀ j<n, M i j = B (f i) (f j)) (x y : ℕ → ℝ) : ∑ a ∈ range n, x a*∑ b ∈ range n, y b*M a b = B (lcm' n x f) (lcm' n y f) := by
  rw [← B_q B h]; simp only [bq,mul_sum]; /-> ⊢ ∑ x_1 ∈ range n, ∑ i ∈ range n, x x_1 * (y i * M x_1 i) = ∑ i ∈ range n, ∑ j ∈ range n, x i * M i j * y j -/ sring
lemma mu_lc (n x y f p) : mu (lcm' n x f) (lcm' n y f) p = ∑ a ∈ range n, x a*∑ b ∈ range n, y b*mu (f a) (f b) p := by
  simp only [mu_ap,lc_ap]; rw [sum_mul]; simp only [mul_sum]; /-> ⊢ ∑ x_1 ∈ range n, ∑ i ∈ range n, x x_1 * (f x_1) p * (y i * (f i) p) = ∑ x_1 ∈ range n, ∑ i ∈ range n, x x_1 * (y i * ((f x_1) p * (f i) p)) -/ sring
lemma EE_l (n x y f g) : EE (mu (lcm' n x f) (lcm' n y f)) g = ∑ a ∈ range n, x a*∑ b ∈ range n, y b*EE (mu (f a) (f b)) g :=
  ((HI.rs fun a _ => (HI.rs fun b _ => (hE (mu (f a) (f b)) g).mul (y b)).mul (x a)).c (fun p => by simp only [mu_lc,mul_sum,sum_mul]; sring) rfl).e
section
variable (hF : Facts)
include hF
lemma HG_eq (i j) : HG i j = BS (m0 i) (m0 j) := sandw BS (fun a h b k => by rw [ao,ao,S_gs ((hF.2.2.2.2.2.2.2.2.2.2.2.2.2.2.2.2.2.2.2.2.2.2.2.2.2.2.2.2.2.2.2.2.2.2.2.2.1).1 a h) ((hF.2.2.2.2.2.2.2.2.2.2.2.2.2.2.2.2.2.2.2.2.2.2.2.2.2.2.2.2.2.2.2.2.2.2.2.2.1).1 b k),HS,d2_pt]; rfl) _ _
lemma ON_eq (j) : ON j = BS (m1 j) (m1 j) := sandw BS (fun a _ b _ => HG_eq hF a b) _ _
lemma m1_o (i) : i<nM → ∀ j < i, BS (m1 j) (m1 i) = 0 := by
  induction i using Nat.strong_induction_on with | _ i ih => ?_
  --> ih : ∀ m < i, m < nM → ∀ j < m, (BS (m1 j)) (m1 m) = 0
  intro hi j hj
  --> hi : i < nM;  j : ℕ;  hj : j < i
  have e (m) : OO i m = (if m=i then 1 else 0)-∑ j ∈ range i, BS (m1 j) (m0 i)/ON j*OO j m := by rw [OO]; simp only [m1,B_l,← HG_eq hF,ON]; /-> ⊢ ↑(if m = i then 1 else 0) - ∑ j ∈ range i, ((∑ a ∈ range nM, OO j a * HG a i) / ∑ a ∈ range nM, OO j a * ∑ b ∈ range nM, OO j b * HG a b) * OO j m = (if m = i then 1 else 0) - ∑ j ∈ range i, ((∑ a ∈ range nM, OO j a * HG a i) / ∑ a ∈ range nM, OO j a * ∑ b ∈ range nM, OO j b * HG a b) * OO j m -/ simp
  have e : m1 i = m0 i-lcm' i (fun j => BS (m1 j) (m0 i)/ON j) m1 := by
    conv_lhs => simp only [m1,lcm']
    --> ⊢ ∑ i_1 ∈ range nM, OO i i_1 • m0 i_1 = m0 i - lcm' i (fun j => (BS (m1 j)) (m0 i) / ON j) m1
    simp only [e,sub_smul,sum_sub_distrib,sum_smul,mul_smul]; rw [sum_comm]; simp only [← smul_sum]; congr 1; /-> ⊢ ∑ x ∈ range nM, (if x = i then 1 else 0) • m0 x = m0 i -/ simp [hi]
  rw [e,map_sub,B_r,sum_eq_single_of_mem j (mem_range.2 hj),← ON_eq hF,div_mul_cancel₀ _ ((hF.2.2.2.2.2.2.2.2.2.2.2.2.2.2.2.2.2.2.2.2.2.2.2.2.2.2.2.2.2.2.2.2.2.2.2.2.2.2.1) j (by omega)).ne',sub_self]
  --> ⊢ ∀ b ∈ range i, b ≠ j → (BS (m1 b)) (m0 i) / ON b * (BS (m1 j)) (m1 b) = 0
  intro k hk ne; rw [mem_range] at hk
  --> k : ℕ;  hk : k < i;  ne : k ≠ j  ⊢ (BS (m1 k)) (m0 i) / ON k * (BS (m1 j)) (m1 k) = 0
  rcases ne.lt_or_gt with h|h
  --> h : k < j
  · rw [S_comm (m1 j),ih j hj (by omega) k h,mul_zero]
  --> h : j < k
  · rw [ih k hk (by omega) j h,mul_zero]
lemma mo_o {i j} (h : i<nM) (k : j<nM) : BS (mo i) (mo j) = if i=j then 1 else 0 := by
  have e (i) : mo i = (√(ON i))⁻¹•m1 i := by simp only [mo,m1,m0,lcm',MO,div_eq_inv_mul,mul_smul,sum_smul,smul_sum]; /-> ⊢ ∑ x ∈ range nh, ∑ x_1 ∈ range nM, (√(ON i))⁻¹ • OO i x_1 • hc x_1 x • ao x = ∑ x ∈ range nM, ∑ x_1 ∈ range nh, (√(ON i))⁻¹ • OO i x • hc x x_1 • ao x_1 -/ exact sum_comm
  simp only [e,map_smul,LinearMap.smul_apply,smul_eq_mul]
  --> ⊢ (√(ON j))⁻¹ * ((√(ON i))⁻¹ * (BS (m1 i)) (m1 j)) = if i = j then 1 else 0
  rcases lt_trichotomy i j with c|rfl|c
  --> c : i < j
  · simp [m1_o hF j k i c,c.ne]
  --> k : i < nM  ⊢ (√(ON i))⁻¹ * ((√(ON i))⁻¹ * (BS (m1 i)) (m1 i)) = if i = i then 1 else 0
  · have := (hF.2.2.2.2.2.2.2.2.2.2.2.2.2.2.2.2.2.2.2.2.2.2.2.2.2.2.2.2.2.2.2.2.2.2.2.2.2.2.1) i h; rw [← ON_eq hF,if_pos rfl]; field_simp; /-> this : 0 < ON i  ⊢ ON i = √(ON i) ^ 2 -/ rw [sq_sqrt this.le]
  --> c : j < i
  · rw [S_comm]; /-> ⊢ (√(ON j))⁻¹ * ((√(ON i))⁻¹ * (BS (m1 j)) (m1 i)) = if i = j then 1 else 0 -/ simp [m1_o hF i h j c,c.ne']
lemma pr_ok (f : ℕ → SS) {a b} (h : a<nh) (k : b<nh) : pa (pr a b)<nh ∧ pb (pr a b)<nh ∧ mu (f a) (f b) = mu (f (pa (pr a b))) (f (pb (pr a b))) := by
  rcases (hF.2.2.2.2.2.2.2.2.2.2.2.2.2.2.2.2.2.2.2.2.2.2.2.2.2.2.2.2.2.2.2.2.2.2.2.2.2.1) a h b k with e|e <;> simp [e,h,k,mu_comm (f a)]
lemma ao_mul {a b} (h : a<nh) (k : b<nh) : 0<qa (pr a b) ∧ ∀ x, mu (ao a) (ao b) x = qw (pr a b)/vol (qa (pr a b))*ga (qa (pr a b)) (pt (qx (pr a b)) (qy (pr a b)) (qz (pr a b))) x := by
  obtain ⟨u,v,e⟩ := pr_ok hF ao h k
  --> u : pa (pr a b) < nh;  v : pb (pr a b) < nh
  --> e : (mu (ao a)) (ao b) = (mu (ao (pa (pr a b)))) (ao (pb (pr a b)))
  have p := add_pos ((hF.2.2.2.2.2.2.2.2.2.2.2.2.2.2.2.2.2.2.2.2.2.2.2.2.2.2.2.2.2.2.2.2.2.2.2.2.1).1 _ u) ((hF.2.2.2.2.2.2.2.2.2.2.2.2.2.2.2.2.2.2.2.2.2.2.2.2.2.2.2.2.2.2.2.2.2.2.2.2.1).1 _ v)
  --> p : 0 < ha (pa (pr a b)) + ha (pb (pr a b))
  refine ⟨p,fun x => ?_⟩
  --> x : Space
  rw [e,mu_ap,ao,ao,gs_ap ((hF.2.2.2.2.2.2.2.2.2.2.2.2.2.2.2.2.2.2.2.2.2.2.2.2.2.2.2.2.2.2.2.2.2.2.2.2.1).1 _ u),gs_ap ((hF.2.2.2.2.2.2.2.2.2.2.2.2.2.2.2.2.2.2.2.2.2.2.2.2.2.2.2.2.2.2.2.2.2.2.2.2.1).1 _ v),ga_mul p,qw,HS,d2_pt,nov,ov,qa,mul_div_cancel_right₀ _ (vol_pos p).ne',qx,qy,qz,mid_pt]
lemma WM_eq {p q r s} (h1 : p<nh) (h2 : q<nh) (h3 : r<nh) (h4 : s<nh) : EE (mu (mo p) (mo q)) (mu (mo r) (mo s)) = WM p q r s := by
  rw [(pr_ok hF mo h1 h2).2.2,(pr_ok hF mo h3 h4).2.2]; simp only [mo,WM,T4,T3,T2,T1]
  --> ⊢ EE ((mu (lcm' nh (MO (pa (pr p q))) ao)) (lcm' nh (MO (pb (pr p q))) ao)) ((mu (lcm' nh (MO (pa (pr r s))) ao)) (lcm' nh (MO (pb (pr r s))) ao)) = ∑ a ∈ range nh, MO (pa (pr p q)) a * ∑ b ∈ range nh, MO (pb (pr p q)) b * ∑ c ∈ range nh, MO (pa (pr r s)) c * ∑ d ∈ range nh, MO (pb (pr r s)) d * T0 (pr a b) (pr c d)
  rw [EE_l]; refine rcg fun a ha => congrArg _ (rcg fun b hb => congrArg _ ?_)
  --> a : ℕ;  ha : a < nh;  b : ℕ;  hb : b < nh  ⊢ EE ((mu (ao a)) (ao b)) … = …
  rw [EE_comm,EE_l]; refine rcg fun c hc => congrArg _ (rcg fun d hd => congrArg _ ?_)
  --> c : ℕ;  hc : c < nh;  d : ℕ;  hd : d < nh
  --> ⊢ EE ((mu (ao c)) (ao d)) ((mu (ao a)) (ao b)) = T0 (pr a b) (pr c d)
  obtain ⟨u,e⟩ := ao_mul hF ha hb; obtain ⟨v,f⟩ := ao_mul hF hc hd
  --> u : 0 < qa (pr a b)
  --> e : ∀ (x : Space), ((mu (ao a)) (ao b)) x = qw (pr a b) / vol (qa (pr a b)) * ga (qa (pr a b)) (pt (qx (pr a b)) (qy (pr a b)) (qz (pr a b))) x
  --> v : 0 < qa (pr c d)
  --> f : ∀ (x : Space), ((mu (ao c)) (ao d)) x = qw (pr c d) / vol (qa (pr c d)) * ga (qa (pr c d)) (pt (qx (pr c d)) (qy (pr c d)) (qz (pr c d))) x
  generalize pr a b = P,pr c d = Q at *
  --> P Q : ℕ;  u : 0 < qa P
  --> e : ∀ (x : Space), ((mu (ao a)) (ao b)) x = qw P / vol (qa P) * ga (qa P) (pt (qx P) (qy P) (qz P)) x
  --> v : 0 < qa Q
  --> f : ∀ (x : Space), ((mu (ao c)) (ao d)) x = qw Q / vol (qa Q) * ga (qa Q) (pt (qx Q) (qy Q) (qz Q)) x
  --> ⊢ EE ((mu (ao c)) (ao d)) ((mu (ao a)) (ao b)) = T0 P Q
  have := vol_pos u; have := vol_pos v
  --> this✝ : 0 < vol (qa P);  this : 0 < vol (qa Q)
  rw [EE_comm]
  --> ⊢ EE ((mu (ao a)) (ao b)) ((mu (ao c)) (ao d)) = T0 P Q
  refine (((hi_eri u v (pt (qx P) (qy P) (qz P)) (pt (qx Q) (qy Q) (qz Q))).mul (qw P/vol (qa P)*(qw Q/vol (qa Q)))).c (fun x => by rw [e,f]; ring) ?_).e
  --> ⊢ T0 P Q = qw P / vol (qa P) * (qw Q / vol (qa Q)) * er (qa P) (pt (qx P) (qy P) (qz P)) (qa Q) (pt (qx Q) (qy Q) (qz Q))
  rw [T0,nhm,ncou (hm_pos u v),d2_pt,er]; /-> ⊢ qw P * qw Q * cou (hm (qa P) (qa Q)) (ds (pt (qx P) (qy P) (qz P)) (pt (qx Q) (qy Q) (qz Q))) = … * (vol (qa P) * vol (qa Q) * cou (hm (qa P) (qa Q)) (ds (pt (qx P) (qy P) (qz P)) (pt (qx Q) (qy Q) (qz Q)))) -/ field_simp
lemma HM_eq (i j) : HM i j = 1/2*BK (mo i) (mo j)+∫ x, Vn 1.8 x*mu (mo i) (mo j) x := by
  have H {a b} (h : a<nh) (k : b<nh) : HI (fun x => Vn 1.8 x*mu (ao a) (ao b) x) (HA a b-1/2*BK (ao a) (ao b)) := by
    obtain ⟨u,e⟩ := ao_mul hF h k
    --> u : 0 < qa (pr a b)
    --> e : ∀ (x : Space), ((mu (ao a)) (ao b)) x = qw (pr a b) / vol (qa (pr a b)) * ga (qa (pr a b)) (pt (qx (pr a b)) (qy (pr a b)) (qz (pr a b))) x
    simp only [e]; rw [ao,ao,K_gs ((hF.2.2.2.2.2.2.2.2.2.2.2.2.2.2.2.2.2.2.2.2.2.2.2.2.2.2.2.2.2.2.2.2.2.2.2.2.1).1 a h) ((hF.2.2.2.2.2.2.2.2.2.2.2.2.2.2.2.2.2.2.2.2.2.2.2.2.2.2.2.2.2.2.2.2.2.2.2.2.1).1 b k)]; simp only [HA,d2_pt,nkn,add_sub_cancel_left,ncou u]
    --> ⊢ HI (fun x => Vn 1.8 x * (qw (pr a b) / vol (qa (pr a b)) * ga (qa (pr a b)) (pt (qx (pr a b)) (qy (pr a b)) (qz (pr a b))) x)) (qw (pr a b) * ∑ x ∈ range 4, -ZZ x * cou (qa (pr a b)) (ds (pt (qx (pr a b)) (qy (pr a b)) (qz (pr a b))) (pt (nx x) (ny x) (nz 1.8 x))))
    generalize pr a b = P at *
    --> P : ℕ;  u : 0 < qa P
    --> e : ∀ (x : Space), ((mu (ao a)) (ao b)) x = qw P / vol (qa P) * ga (qa P) (pt (qx P) (qy P) (qz P)) x
    --> ⊢ HI (fun x => Vn 1.8 x * (qw P / vol (qa P) * ga (qa P) (pt (qx P) (qy P) (qz P)) x)) (qw P * ∑ x ∈ range 4, -ZZ x * cou (qa P) (ds (pt (qx P) (qy P) (qz P)) (pt (nx x) (ny x) (nz 1.8 x))))
    have := vol_pos u
    --> this : 0 < vol (qa P)
    refine (HI.rs (n:=4) fun A _ => (hi_nuc u (pt (qx P) (qy P) (qz P)) (Nu 1.8 A)).mul (-ZZ A*qw P/vol (qa P))).c (fun x => by rw [Vn,sum_mul]; sring) ?_
    --> ⊢ qw P * … = ∑ i ∈ range 4, -ZZ i * qw P / vol (qa P) * (vol (qa P) * cou (qa P) (ds (pt (qx P) (qy P) (qz P)) (Nu 1.8 i)))
    rw [mul_sum]; refine scg fun A => ?_; rw [Nu]; /-> A : ℕ  ⊢ qw P * (-ZZ A * cou (qa P) (ds (pt (qx P) (qy P) (qz P)) (pt (nx A) (ny A) (nz 1.8 A)))) = -ZZ A * qw P / vol (qa P) * (vol (qa P) * cou (qa P) (ds (pt (qx P) (qy P) (qz P)) (pt (nx A) (ny A) (nz 1.8 A)))) -/ field_simp
  rw [mo,mo,((HI.rs fun a h => (HI.rs fun b k => (H h k).mul (MO j b)).mul (MO i a)).c (fun x => by simp only [mu_lc,mul_sum]; sring) rfl).e,← sandw BK fun _ _ _ _ => rfl]
  --> ⊢ HM i j = 1 / 2 * ∑ a ∈ range nh, MO i a * ∑ b ∈ range nh, MO j b * (BK (ao a)) (ao b) + ∑ i_1 ∈ range nh, MO i i_1 * ∑ i ∈ range nh, MO j i * (HA i_1 i - 1 / 2 * (BK (ao i_1)) (ao i))
  simp only [HM,mul_sum,← sum_add_distrib]; /-> ⊢ ∑ x ∈ range nh, ∑ i_1 ∈ range nh, MO i x * (MO j i_1 * HA x i_1) = ∑ x ∈ range nh, ∑ x_1 ∈ range nh, (1 / 2 * (MO i x * (MO j x_1 * (BK (ao x)) (ao x_1))) + MO i x * (MO j x_1 * (HA x x_1 - 1 / 2 * (BK (ao x)) (ao x_1)))) -/ sring
lemma upfin {U : ℝ} (H : (E00+∑ i ∈ range 9, ∑ a ∈ range nv, ∑ k ∈ range 9, ∑ c ∈ range nv, TT i a k c*Sig i a k c)/(1+∑ i ∈ range 9, ∑ a ∈ range nv, ∑ k ∈ range 9, ∑ c ∈ range nv, TT i a k c*TT i a k c)+Rn 1.8<U) :
    ∃ g, TF g ∧ Pauli 9 g ∧ ∫ x, g x^2 = 1 ∧ ∫ x, ∑ i, kin i g x+Pot (Vn 1.8) (Rn 1.8) x*g x^2 < U := by
  let e : Fin 9 ⊕ Fin nv → ℕ := Sum.elim (·.val) (9+·.val)
  have l (p) : e p<nM := by cases p <;> simp [e,nM]; /-> val✝ : Fin 9  ⊢ ↑val✝ < 9 + nv -/ omega
  have m (p) := (l p).trans_le (hF.2.2.2.2.2.2.2.2.2.2.2.2.2.2.2.2.2.2.2.2.2.2.2.2.2.2.2.2.2.2.2.2.2.2.2.2.1).2
  --> m : ∀ (p : Fin 9 ⊕ Fin nv), e p < nh
  refine upper (fun p => mo (e p)) (fun p q => ?_) _ (Vn_int _) _ _ (fun p q => HQ (e p) (e q)) (fun p q r s => WM (e p) (e q) (e r) (e s)) (fun i a k c => TT i a k c) (fun p q r s => WM_eq hF (m p) (m q) (m r) (m s)) (fun p s => ?_) ?_
  --> p q : Fin 9 ⊕ Fin nv  ⊢ (BS (mo (e p))) (mo (e q)) = if p = q then 1 else 0
  · rw [mo_o hF (l p) (l q)]; refine if_congr ?_ rfl rfl; /-> ⊢ e p = e q ↔ p = q -/ cases p <;> cases q <;> simp [e] <;> omega
  --> p s : Fin 9 ⊕ Fin nv
  --> ⊢ HQ (e p) (e s) = (1 / 2 * (BK (mo (e p))) (mo (e s)) + ∫ (x : Space), Vn 1.8 x * ((mu (mo (e p))) (mo (e s))) x) - (∑ q, WM (e p) (e q) (e q) (e s)) / 2
  · rw [HQ,HM_eq hF,nM,sum_range_add,Fintype.sum_sum_type,sum_range,sum_range]; /-> ⊢ … - (∑ i, WM (e p) (↑i) (↑i) (e s) + ∑ i, WM (e p) (9 + ↑i) (9 + ↑i) (e s)) / 2 = (1 / 2 * (BK (mo (e p))) (mo (e s)) + ∫ (x : Space), Vn 1.8 x * ((mu (mo (e p))) (mo (e s))) x) - (∑ a₁, WM (e p) (e (Sum.inl a₁)) (e (Sum.inl a₁)) (e s) + ∑ a₂, WM (e p) (e (Sum.inr a₂)) (e (Sum.inr a₂)) (e s)) / 2 -/ rfl
  --> ⊢ (Ecid (fun p q => HQ (e p) (e q)) (fun p q r s => WM (e p) (e q) (e r) (e s)) fun i a k c => TT ↑i ↑a ↑k ↑c) / (1 + ∑ i, ∑ a, ∑ k, ∑ c, TT ↑i ↑a ↑k ↑c * TT ↑i ↑a ↑k ↑c) + Rn 1.8 < U
  simp only [E00,Sig,MS,sum_range,Fin.val_inj] at H
  exact H
end
end
theorem main : Facts → Claim (-160.7638) ∧ ¬Claim (-151.252569) := fun hF =>
  finish hF (hF.2.2.2.2.2.2.2.2.2.2.2.2.2.2.2.2.2.2.2.2.2.2.2.2.2.2.2.2.2.2.2.2.2.2.2.1) (t:=1.8) (by norm_num) (upfin hF (hF.2.2.2.2.2.2.2.2.2.2.2.2.2.2.2.2.2.2.2.2.2.2.2.2.2.2.2.2.2.2.2.2.2.2.2.2.2.2.2.1))
```
